# Confined CH₂B₂: bounds proved in Lean

## Problem

I want rigorous lower and upper bounds on the ground-state energy of the molecule CH₂B₂ (SMILES B=C=B) under confinement, in hartree. A hard wall, on which the wave function vanishes, keeps the electrons inside an endless tube of radius 2.2 bohr about the z axis. Otherwise the Hamiltonian is the nonrelativistic Coulomb one, with fixed point nuclei, and the energy includes their repulsion. The Lean file below gives their positions in bohr.

## Result

The exact value is between -96.9174 and -84.35. The bounds differ by 13% of the size of the lower one.

## The claim in Lean 4

```lean
import Mathlib

open MeasureTheory

abbrev Space := EuclideanSpace ℝ (Fin 3)

/-- `N` quantum particles: their masses, their potential energy, and a condition on their wave function. -/
structure Particles (N : ℕ) where
  mass : Fin N → ℝ
  potential : (Fin N → Space) → ℝ
  Allowed : ((Fin N → Space) → ℝ) → Prop

def Particles.IsState {N : ℕ} (S : Particles N) (ψ : (Fin N → Space) → ℝ) : Prop :=
  ContDiff ℝ (⊤ : ℕ∞) ψ ∧ HasCompactSupport ψ ∧ S.Allowed ψ ∧ ∫ x, ψ x ^ 2 = 1

noncomputable def kinetic {N : ℕ} (mass : Fin N → ℝ) (ψ : (Fin N → Space) → ℝ)
    (x : Fin N → Space) : ℝ :=
  ∑ i, ∑ k, fderiv ℝ ψ x (Pi.single i (EuclideanSpace.single k 1)) ^ 2 / (2 * mass i)

noncomputable def Particles.energy {N : ℕ} (S : Particles N) (ψ : (Fin N → Space) → ℝ) : ℝ :=
  ∫ x, (kinetic S.mass ψ x + S.potential x * ψ x ^ 2)

noncomputable def Particles.groundEnergy {N : ℕ} (S : Particles N) : ℝ :=
  sInf (S.energy '' {ψ | S.IsState ψ})

/-- The Pauli principle for electrons, of which the first `up` have spin up and the rest spin down. -/
def Pauli {N : ℕ} (up : ℕ) (ψ : (Fin N → Space) → ℝ) : Prop :=
  ∀ i j : Fin N, i ≠ j → (i.val < up ↔ j.val < up) → ∀ x, ψ (x ∘ Equiv.swap i j) = -ψ x

/-- The Coulomb energy of electrons at `x`, among nuclei given as (charge, position). -/
noncomputable def coulomb {N : ℕ} (nuclei : List (ℝ × Space)) (x : Fin N → Space) : ℝ :=
  ∑ i, ((∑ j ∈ Finset.Iio i, 1 / ‖x i - x j‖) - (nuclei.map fun n => n.1 / ‖x i - n.2‖).sum)

/-- The Coulomb repulsion of the nuclei, with each pair counted once. -/
noncomputable def nuclearRepulsion : List (ℝ × Space) → ℝ
  | [] => 0
  | n :: rest => (rest.map fun m => n.1 * m.1 / ‖n.2 - m.2‖).sum + nuclearRepulsion rest

/-- `N` electrons, `up` of them with spin up, among fixed nuclei. -/
noncomputable def molecule (N up : ℕ) (nuclei : List (ℝ × Space)) : Particles N where
  mass _ := 1
  potential x := coulomb nuclei x + nuclearRepulsion nuclei
  Allowed := Pauli up

/-- The same particles, with a further condition on their wave function. -/
def Particles.restrict {N : ℕ} (S : Particles N) (P : ((Fin N → Space) → ℝ) → Prop) : Particles N :=
  { S with Allowed := fun ψ => S.Allowed ψ ∧ P ψ }

/-- The same particles, with `V` added to their potential energy. -/
def Particles.perturb {N : ℕ} (S : Particles N) (V : (Fin N → Space) → ℝ) : Particles N :=
  { S with potential := fun x => S.potential x + V x }

/-- The energy levels, by the min-max principle. They are counted from 0, with multiplicity. -/
noncomputable def Particles.level {N : ℕ} (S : Particles N) (k : ℕ) : ℝ :=
  sInf {E | ∃ ψ : Fin (k + 1) → (Fin N → Space) → ℝ, ∀ c : Fin (k + 1) → ℝ, ∑ a, c a ^ 2 = 1 →
    S.IsState (∑ a, c a • ψ a) ∧ S.energy (∑ a, c a • ψ a) ≤ E}

noncomputable def mean {N : ℕ} (f ψ : (Fin N → Space) → ℝ) : ℝ :=
  ∫ x, f x * ψ x ^ 2

/-- The value of `A` in the ground state, or its least value if there are several: the lower limit of
`A ψ` as the energy of `ψ` tends to the lowest. -/
noncomputable def Particles.groundValue {N : ℕ} (S : Particles N) (A : ((Fin N → Space) → ℝ) → ℝ) : ℝ :=
  sSup {a | ∃ ε > 0, ∀ ψ, S.IsState ψ → S.energy ψ ≤ S.groundEnergy + ε → a ≤ A ψ}

/-- The same particles, kept inside `region` by a hard wall. -/
def Particles.confine {N : ℕ} (S : Particles N) (region : Set Space) : Particles N :=
  S.restrict fun ψ => ∀ x, ψ x ≠ 0 → ∀ i, x i ∈ region

noncomputable def nuclei : List (ℝ × Space) :=
  [(5, !₂[0, 0, -2.57]), (6, !₂[0, 0, 0]), (5, !₂[0, 0, 2.57]),
   (1, !₂[0, 0, -4.794]), (1, !₂[0, 0, 4.794])]

def region : Set Space :=
  {r | r 0 ^ 2 + r 1 ^ 2 < 2.2 ^ 2}

noncomputable def quantity : ℝ :=
  ((molecule 18 9 nuclei).confine region).groundEnergy

def Claim (bound : ℝ) : Prop :=
  bound ≤ quantity
```

## Numerical facts

These assertions were checked in ball arithmetic. The proof assumes them, as the proposition `Facts` about exact real numbers, with their definitions in the namespace `Numerics`. A body of `...` stands for an array in the certificate.

```python
# Left out here: 87 repetitive lines, which define qm_cell, qm_below_gaussian, qm_below_shell, qm_below_soft, qm_below_power, qm_below_poles, qm_gauss_derivative, qm_gauss_coefficient, qm_boys_down, qm_hermite_coulomb, qm_expansion, qm_product and more.

def nZ(a: Nat) -> Real:
    return real(5) if a==0 else real(6) if a==1 else real(5) if a==2 else real(1)
def nC(a: Nat) -> Real:
    return -2.57 if a==0 else real(0) if a==1 else 2.57 if a==2 else -4.794 if a==3 else 4.794
ENN = sum(nZ(a)*nZ(b)/abs(nC(a)-nC(b)) for a in range(5) for b in range(a))
def mas(t: Real, a: Real, b: Real) -> Real:
    return (b-a)*(1-t+t*(a+b)/2)
def poi(t: Real, a: Real, b: Real) -> Real:
    return (1-t+t*b)/(1-t+t*a)*((b-a)/pi)**2 if 0<1-t+t*a else b**2

def sz(i: Nat) -> Nat: ...
def rr(i: Nat) -> Real: ...
def zz(i: Nat) -> Real: ...
def qq(i: Nat) -> Real: ...
def qc(i: Nat) -> Real: ...
def qv(i: Nat) -> Real: ...
def wk(j: Nat, i: Nat) -> Nat: ...
def rho() -> Real: ...
def oo(m: Nat, k: Nat, j: Nat, i: Nat) -> Real: ...
def SD(m: Nat, p: Nat, j: Nat) -> Real: ...
nr = sz(0)
nz = sz(1)
nq = sz(2)
NS = nr+7
assert all(0<=rr(i) and rr(i)<rr(i+1) for i in range(nr))
assert all(zz(j)<zz(j+1) for j in range(nz))
assert all(0<=qq(a) and 0<qv(a) for a in range(nq))
assert rr(0)==0 and 2.2<rr(nr) and zz(nz+1+0)< -1005 and 1005<zz(nz+1+199) and rho()<0.07
def wid(k: Nat) -> Real:
    return exp(k/50-7)
assert 1/sqrt(2*pi*wid(1000))<0.01
@table(nr)
def mr(i: Nat) -> Real:
    return mas(1,rr(i),rr(i+1))
@table(nz)
def mz(j: Nat) -> Real:
    return mas(0,zz(j),zz(j+1))
def sm(i: Nat) -> Real:
    return (rr(i)**2+rr(i+1)**2)/2
def cw(j: Nat, i: Nat) -> Real:
    return wid(min(wk(j,i),1000))
def cD(j: Nat, i: Nat, a: Nat) -> Real:
    return sm(i)+((zz(j)+zz(j+1))/2-qc(a))**2
def sf0(m: Real, D: Real) -> Real:
    return 2*m/sqrt(pi)*boys(0,m**2*D)
def sf1(m: Real, D: Real) -> Real:
    return -(2*m/sqrt(pi)*m**2*boys(1,m**2*D))
@table(nz+200,nr,nq)
def slp(j: Nat, i: Nat, a: Nat) -> Real:
    return qq(a)*sf1(1/sqrt(cw(j,i)+qv(a)),cD(j,i,a))
@table(nz+200,nr)
def eC(j: Nat, i: Nat) -> Real:
    return sum(qq(a)*sf0(1/sqrt(cw(j,i)+qv(a)),cD(j,i,a))+slp(j,i,a)*(qc(a)**2-cD(j,i,a)) for a in range(nq))-1/sqrt(2*pi*cw(j,i))-rho()
def chk(x: Real, y: Real) -> Real:
    return 1/(x*y*(x+y)) if 0.000005<x else 0
def cha(x: Real, y: Real) -> Real:
    return 1/x+chk(x,y)*x**2 if 0.000005<x else 1/0.000005
def dlo(a: Real, c: Real, d: Real, k: Nat) -> Real:
    return sqrt(a**2+max(0,max(c-nC(k),nC(k)-d))**2)
def dhi(b: Real, c: Real, d: Real, k: Nat) -> Real:
    return sqrt(b**2+max(d-nC(k),nC(k)-c)**2)
def aff(w: Nat, j: Nat, i: Nat, a: Real, b: Real, c: Real, d: Real) -> Real:
    @table(5)
    def s(k: Nat) -> Real:
        return nZ(k)*chk(dlo(a,c,d,k),dhi(b,c,d,k))
    C = eC(j,i)+sum(s(k)*nC(k)**2-nZ(k)*cha(dlo(a,c,d,k),dhi(b,c,d,k)) for k in range(5))
    g = sum(slp(j,i,k) for k in range(nq))+sum(s(k) for k in range(5))
    h = sum(slp(j,i,k)*qc(k) for k in range(nq))+sum(s(k)*nC(k) for k in range(5))
    return C+g*((a**2+b**2)/2+((c+d)/2)**2)-h*(c+d)+min(0,g)*((d-c)/2)**2 if w==0 else g if w==1 else g*(c+d)-2*h
def osc(j: Nat, i: Nat, a: Real, b: Real, c: Real, d: Real) -> Real:
    return abs(aff(1,j,i,a,b,c,d))*((b**2-a**2)/2)+abs(aff(2,j,i,a,b,c,d))*((d-c)/2)
def sb(a: Real, b: Real, k: Nat) -> Real:
    return a+(b-a)*k/6
def cK(j: Nat, i: Nat) -> Real:
    return 0.0016/max(poi(1,rr(i),rr(i+1)),poi(0,zz(j),zz(j+1)))
@table(nz,nr,6,6)
def sA(j: Nat, i: Nat, l: Nat, k: Nat) -> Real:
    return aff(0,j,i,sb(rr(i),rr(i+1),k),sb(rr(i),rr(i+1),k+1),sb(zz(j),zz(j+1),l),sb(zz(j),zz(j+1),l+1))+cK(j,i)
@table(nz,nr,6,6)
def sB(j: Nat, i: Nat, l: Nat, k: Nat) -> Real:
    return osc(j,i,sb(rr(i),rr(i+1),k),sb(rr(i),rr(i+1),k+1),sb(zz(j),zz(j+1),l),sb(zz(j),zz(j+1),l+1))
def har(j: Nat, i: Nat) -> Real:
    return sum(mas(1,sb(rr(i),rr(i+1),k),sb(rr(i),rr(i+1),k+1))*mas(0,sb(zz(j),zz(j+1),l),sb(zz(j),zz(j+1),l+1))*(sA(j,i,l,k)/(sA(j,i,l,k)**2-sB(j,i,l,k)**2)) for l in range(6) for k in range(6))/(mr(i)*mz(j))
assert all((0<har(j,i) and all(sB(j,i,l,k)<sA(j,i,l,k) for l in range(6) for k in range(6))) for j in range(nz) for i in range(nr))
@table(nz,nr)
def Ve(j: Nat, i: Nat) -> Real:
    return 100000000000 if 2.2<rr(i) else 1/har(j,i)-cK(j,i)
def cr(i: Nat) -> Real:
    return 2*rr(i+1)**2/(mr(i)+mr(min(i+1,nr-1)))
def cz(j: Nat) -> Real:
    return 2/(mz(j)+mz(min(j+1,nz-1)))
def St(m: Nat, j: Nat, p: Nat, q: Nat) -> Real:
    return (100000 if p==q and nr<=p else 0) if j==0 else SD(m,max(p,q)*(max(p,q)+1)//2+min(p,q),j)
def dd(a: Nat, p: Nat) -> Real:
    return real(1) if p==a else real(0)
def stp(m: Nat, j: Nat, p: Nat, q: Nat) -> Real:
    def row(k: Nat, t: Nat) -> Real:
        return dd(NS+(nr+k),t)-dd(nr+k,t)-(oo(m,k,j,t)*(mr(t)*mz(j)) if t<nr else 0)
    return (St(m,j,p,q) if p<NS and q<NS else 0)-(St(m,j+1,p-NS,q-NS) if NS<=p and NS<=q else 0)+sum((mr(i)*mz(j)*(Ve(j,i)+real(m)**2*(0.4999/sm(i)))*(dd(i,p)*dd(i,q))+0.4983*mz(j)*cr(i)*((dd(min(i+1,nr-1),p)-dd(i,p))*(dd(min(i+1,nr-1),q)-dd(i,q)))+0.4983*mr(i)*cz(j)*((dd(NS+i,p)-dd(i,p))*(dd(NS+i,q)-dd(i,q)))) if p==i or p==min(i+1,nr-1) or p==NS+i else 0 for i in range(nr))+sum(1000000000*(row(k,p)*row(k,q)) for k in range(7))
assert all(psd(NS+NS,lambda p,q: stp(m,j,p,q)) for j in range(nz) for m in range(3))
assert all(psd(NS,lambda p,q: St(m,nz,p,q)+sum(dd(nr+k,p)*dd(nr+k,q) for k in range(7))) for m in range(3))
assert all(oo(2,k,j,i)==0 for k in range(7) for j in range(nz) for i in range(nr))
assert all((zz(0)<=zz(nz+1+l) and zz(nz+1+(l+1))<=zz(nz)) or -0.103<aff(0,nz+1+l,0,0,2.2,zz(nz+1+l),zz(nz+1+(l+1)))-osc(nz+1+l,0,0,2.2,zz(nz+1+l),zz(nz+1+(l+1))) for l in range(199))
def trc(m: Nat) -> Real:
    return sum(oo(m,k,j,i)*(mr(i)*mz(j))*oo(m,k,j,i) for k in range(7) for j in range(nz) for i in range(nr))
selfE = sum(qq(a)*sf0(1/sqrt(qv(a)+qv(b)),(qc(a)-qc(b))**2)*qq(b) for a in range(nq) for b in range(nq))/2
LB = ENN-selfE+18*rho()-2*trc(0)-4*trc(1)

def ba(p: Nat) -> Real: ...
def bc(p: Nat) -> Real: ...
def bl(p: Nat) -> Real: ...
def bo(p: Nat, k: Nat) -> Real:
    return 4.84 if k==0 else 4.84*bl(p)-1 if k<3 else -2*bl(p) if k==4 else -bl(p)
def bx(p: Nat, k: Nat) -> Nat: ...
def bw(p: Nat, k: Nat) -> Nat: ...
def CC(i: Nat, p: Nat) -> Real: ...
def nbas() -> Nat: ...
def upb() -> Real: ...
MB = nbas()
assert all(0<ba(p) and all(bx(p,k)<6 and bw(p,k)<6 for k in range(6)) for p in range(MB))
def ang0(i: Nat) -> Real:
    return 2*pi if i==0 else 0 if i==1 else (real(i)-1)/i*ang0(i-2)
def ang(i: Nat, j: Nat) -> Real:
    return ang0(i) if j==0 else 0 if j==1 else ang(i,j-2)-ang(i+2,j-2)
def rad(n: Nat, p: Real) -> Real:
    return 2.2*boys(0,p*2.2**2) if n==0 else (1-exp(-p*2.2**2))/(2*p) if n==1 else ((real(n)-1)*rad(n-2,p)-2.2**(n-1)*exp(-p*2.2**2))/(2*p)
def ins(p: Nat, q: Nat, i: Nat, j: Nat, k: Nat, l: Nat) -> Real:
    return ang(i,j)*rad(i+j+1,ba(p)+ba(q))*qm_overlap(ba(p),bc(p),k,ba(q),bc(q),l)
def kin(p: Nat, q: Nat, i: Nat, j: Nat, k: Nat, l: Nat) -> Real:
    a = 2*ba(p)
    b = 2*ba(q)
    return real(i)*k*ins(p,q,(i-1)+(k-1),j+l,0,0)-i*b*ins(p,q,(i-1)+(k+1),j+l,0,0)-a*k*ins(p,q,(i+1)+(k-1),j+l,0,0)+a*b*ins(p,q,(i+1)+(k+1),j+l,0,0)+real(j)*l*ins(p,q,i+k,(j-1)+(l-1),0,0)-j*b*ins(p,q,i+k,(j-1)+(l+1),0,0)-a*l*ins(p,q,i+k,(j+1)+(l-1),0,0)+a*b*ins(p,q,i+k,(j+1)+(l+1),0,0)+a*b*ins(p,q,i+k,j+l,1,1)
@table(MB,MB)
def Sin(p: Nat, q: Nat) -> Real:
    return sum(bo(p,k)*ins(p,q,bx(p,k)+bx(q,l),bw(p,k)+bw(q,l),0,0)*bo(q,l) for k in range(6) for l in range(6))
def att(p: Nat, q: Nat, k: Nat, l: Nat, c: Real) -> Real:
    return 2*pi/(ba(p)+ba(q))*sum(qm_product(ba(p),0,bx(p,k),ba(q),0,bx(q,l),t)*sum(qm_product(ba(p),0,bw(p,k),ba(q),0,bw(q,l),u)*(qm_product(ba(p),bc(p),0,ba(q),bc(q),0,0)*qm_hermite_coulomb(ba(p)+ba(q),t,u,0,0,0,(ba(p)*bc(p)+ba(q)*bc(q))/(ba(p)+ba(q))-c)) for u in range(bw(p,k)+bw(q,l)+1)) for t in range(bx(p,k)+bx(q,l)+1))
def hpr(p: Nat, q: Nat, k: Nat, l: Nat) -> Real:
    return kin(p,q,bx(p,k),bw(p,k),bx(q,l),bw(q,l))/2-sum(nZ(a)*att(p,q,k,l,nC(a)) for a in range(5))+18/2.2*(qm_overlap(ba(p),0,bx(p,k),ba(q),0,bx(q,l))*qm_overlap(ba(p),0,bw(p,k),ba(q),0,bw(q,l))*qm_overlap(ba(p),bc(p),0,ba(q),bc(q),0))
@table(MB,MB)
def Hin(p: Nat, q: Nat) -> Real:
    return sum(bo(p,k)*hpr(p,q,k,l)*bo(q,l) for k in range(6) for l in range(6))
@table(9,9)
def GW(i: Nat, j: Nat) -> Real:
    return sum(CC(j,p)*sum(Sin(p,q)*CC(i,q) for q in range(MB)) for p in range(MB))-sum(GW(k,j)*GW(k,i)/GW(k,k) for k in range(i))
@table(9,MB)
def GU(i: Nat, p: Nat) -> Real:
    return (CC(i,p)-sum(GW(k,i)/sqrt(GW(k,k))*GU(k,p) for k in range(i)))/sqrt(GW(i,i))
assert all(0<GW(i,i) for i in range(9))
@table(MB,MB)
def DP(p: Nat, q: Nat) -> Real:
    return sum(GU(i,p)*GU(i,q) for i in range(9))
@table(MB,MB,121)
def HE(p: Nat, q: Nat, t: Nat) -> Real:
    return sum(bo(p,k)*bo(q,l)*(qm_product(ba(p),0,bx(p,k),ba(q),0,bx(q,l),t//11)*qm_product(ba(p),0,bw(p,k),ba(q),0,bw(q,l),t%11)*qm_product(ba(p),bc(p),0,ba(q),bc(q),0,0)) for k in range(6) for l in range(6))
@table(21)
def kz(t: Nat) -> Real:
    return qm_gauss_coefficient(t,t//2,0)
assert all(i==t//2 or qm_gauss_coefficient(t,i,0)==0 for t in range(21) for i in range(t+1))
def eri(p: Nat, q: Nat, r: Nat, s: Nat) -> Real:
    a = ba(p)+ba(q)
    b = ba(r)+ba(s)
    m = a*b/(a+b)
    x = m*((ba(p)*bc(p)+ba(q)*bc(q))/a-(ba(r)*bc(r)+ba(s)*bc(s))/b)**2
    e = exp(-x)
    top = boys(20,x)
    @table(21)
    def F(n: Nat) -> Real:
        return (-2*m)**n*qm_boys_down(n,20-n,x,e,top)
    return 2*pi**2*sqrt(pi/(a+b))/(a*b)*sum(0 if HE(p,q,t)==0 else HE(p,q,t)*sum(0 if HE(r,s,u)==0 else HE(r,s,u)*((-1)**(u//11+u%11)*(kz(t//11+u//11)*(kz(t%11+u%11)*F((t//11+u//11)//2+(t%11+u%11)//2)))) for u in range(121)) for t in range(121))
@table(MB,MB,MB,MB)
def ERI(p: Nat, q: Nat, r: Nat, s: Nat) -> Real:
    return eri(p,q,r,s) if p<=q and r<=s else 0
assert show(ENN+2*sum(sum(GU(i,p)*Hin(p,q)*GU(i,q) for p in range(MB) for q in range(MB))-18/2.2 for i in range(9))+sum((2*DP(p,q)*DP(r,s)-DP(p,s)*DP(q,r))*ERI(min(p,q),max(p,q),min(r,s),max(r,s)) for p in range(MB) for q in range(MB) for r in range(MB) for s in range(MB)))<upb()

assert -96.9174<show(LB)
assert upb()< -84.35
assert all(bx(p,1)==bx(p,0)+2 and bx(p,2)==bx(p,0) and bx(p,3)==bx(p,0)+4 and bx(p,4)==bx(p,0)+2 and bx(p,5)==bx(p,0) and bw(p,1)==bw(p,0) and bw(p,2)==bw(p,0)+2 and bw(p,3)==bw(p,0) and bw(p,4)==bw(p,0)+2 and bw(p,5)==bw(p,0)+4 for p in range(MB))
```

The certificate's arrays, by value or by size: sz = [97, 880, 55]; rr: 98; zz: 1081; qq: 55; qc: 55; qv: 55; wk: 1080 × 97; rho = 0.042; oo: 3 × 7 × 880 × 97; SD: 3 × 5460 × 881; ba: 61; bc: 61; bl: 61; CC: 9 × 61; bx: 61 × 6; bw: 61 × 6; nbas = 61; upb = -84.35000099999999.

The calls to `show` printed:

```text
[-84.35446166594401226392648 +/- 1.75e-23]
[-96.91727573566444638082365 +/- 2.29e-24]
```

## Proof

Comments that start with `-->` or `/->` are Lean's own output: what is new in the first goal and its hypotheses before the next tactic, apart from very long entries. In them, … is a subterm that hasn't changed since that goal or hypothesis was last shown.

```lean
-- Left out here: 1192 repetitive declarations (Config, unit, unitOf, …, admits_confined).
section
open QM Numerics Finset Real
noncomputable section
lemma nuc_eq : nuclei = nucleiOf 5 nZ (fun a k => if k=2 then nC a else 0) := by
  simp [nuclei,nucleiOf,List.range_succ,nZ,nC]
def ax (c:ℝ) : Space := !₂[0,0,c]
lemma nuc_sum (f:ℝ×Space→ℝ) : (nuclei.map f).sum=∑ a∈range 5,f (nZ a,ax (nC a)) := by
  rw [nuc_eq,sum_nucleiOf];/-> ⊢ ∑ a ∈ range 5, f (nZ a, !₂[if 0 = 2 then nC a else 0, if 1 = 2 then nC a else 0, if 2 = 2 then nC a else 0]) = ∑ a ∈ range 5, f (nZ a, ax (nC a)) -/ rfl
lemma nuc_rep : nuclearRepulsion nuclei=ENN := by
  rw [nuc_eq,nuclearRepulsion_nucleiOf];/-> ⊢ ∑ a ∈ range 5, ∑ b ∈ range a, nZ a * nZ b / √(∑ k ∈ range 3, ((if k = 2 then nC a else 0) - if k = 2 then nC b else 0) ^ 2) = ENN -/ simp [ENN,sum_range_succ _ 2,sum_range_succ _ 1,sqrt_sq_eq_abs]
lemma nZ0 (a) : 0≤nZ a := by unfold nZ;/-> ⊢ 0 ≤ if a = 0 then 5 else if a = 1 then 6 else if a = 2 then 5 else 1 -/ split_ifs <;> norm_num
lemma nZs : ∑ a∈range 5,nZ a=18 := by norm_num [sum_range_succ,nZ]
lemma dax (x:Space) (c) : ‖x-ax c‖^2=x 0^2+x 1^2+(x 2-c)^2 := by
  simp [EuclideanSpace.norm_sq_eq,Fin.sum_univ_three,ax]
macro "ci" : tactic => `(tactic| (intros;apply Continuous.intervalIntegrable;fun_prop))
macro "ilin" loc:(Lean.Parser.Tactic.location)? : tactic => `(tactic| simp (disch:=ci) only [intervalIntegral.integral_add,intervalIntegral.integral_sub,intervalIntegral.integral_const_mul,intervalIntegral.integral_finsetSum] $[$loc]?)
structure Cel (t a b:ℝ) : Prop where
  lt : a<b
  ty : t=0 ∨ t=1 ∧ 0≤a
def J (t a b:ℝ) (f:ℝ→ℝ) := (∫ x in a..b,(1-t+t*x)*f x)/mas t a b
@[fun_prop] lemma Jcont {X:Type} [TopologicalSpace X] (t a b) {f:X→ℝ→ℝ} (h:Continuous fun p:X×ℝ=>f p.1 p.2) : Continuous fun x=>J t a b (f x) :=
  (intervalIntegral.continuous_parametric_intervalIntegral_of_continuous' (f:=fun x y=>(1-t+t*y)*f x y) (Continuous.mul (by fun_prop) h) a b).div_const _
section
variable {t a b:ℝ} {f g:ℝ→ℝ}
lemma Cel.m (h:Cel t a b) : 0< mas t a b := by
  obtain ⟨l,rfl|⟨rfl,_⟩⟩:=h <;> apply mul_pos <;> linarith
lemma Cel.w (h:Cel t a b) {x} (hx:a≤x) : 0≤1-t+t*x := by
  obtain ⟨l,rfl|⟨rfl,_⟩⟩:=h <;> linarith
lemma Cel.mul (h:Cel t a b) (f) : mas t a b*J t a b f=∫ x in a..b,(1-t+t*x)*f x := mul_div_cancel₀ _ h.m.ne'
lemma Jadd (hf:Continuous f) (hg:Continuous g) : J t a b (fun x=>f x+g x)=J t a b f+J t a b g := by
  simp only [J,mul_add];ilin;/-> ⊢ ((∫ (x : ℝ) in a..b, (1 - t + t * x) * f x) + ∫ (x : ℝ) in a..b, (1 - t + t * x) * g x) / mas t a b = (∫ (x : ℝ) in a..b, (1 - t + t * x) * f x) / mas t a b + (∫ (x : ℝ) in a..b, (1 - t + t * x) * g x) / mas t a b -/ ring
lemma Jsub (hf:Continuous f) (hg:Continuous g) : J t a b (fun x=>f x-g x)=J t a b f-J t a b g := by
  simp only [J,mul_sub];ilin;/-> ⊢ ((∫ (x : ℝ) in a..b, (1 - t + t * x) * f x) - ∫ (x : ℝ) in a..b, (1 - t + t * x) * g x) / mas t a b = (∫ (x : ℝ) in a..b, (1 - t + t * x) * f x) / mas t a b - (∫ (x : ℝ) in a..b, (1 - t + t * x) * g x) / mas t a b -/ ring
lemma Jmul (c) : J t a b (fun x=>c*f x)=c*J t a b f := by
  simp only [J,mul_left_comm _ c];ilin;/-> ⊢ (c * ∫ (x : ℝ) in a..b, (1 - t + t * x) * f x) / mas t a b = c * ((∫ (x : ℝ) in a..b, (1 - t + t * x) * f x) / mas t a b) -/ ring
lemma Cel.c (h:Cel t a b) (c) : J t a b (fun _=>c)=c := by
  rw [J,div_eq_iff h.m.ne',intervalIntegral.integral_mul_const];ilin;rw [intervalIntegral.integral_const_mul t (fun x=>x)];simp [mas];/-> ⊢ (b - a - (b - a) * t + t * ((b ^ 2 - a ^ 2) / 2)) * c = c * ((b - a) * (1 - t + t * (a + b) / 2)) -/ ring
macro "jlin" loc:(Lean.Parser.Tactic.location)? : tactic => `(tactic| simp (disch:=fun_prop) only [Jadd,Jsub,Jmul] $[$loc]?)
lemma Cel.mono (h:Cel t a b) (f g:ℝ→ℝ) (l:∀x∈Set.Icc a b,f x≤g x) (hf:Continuous f:=by fun_prop) (hg:Continuous g:=by fun_prop) : J t a b f≤J t a b g :=
  div_le_div_of_nonneg_right (intervalIntegral.integral_mono_on h.lt.le (by ci) (by ci) fun x hx=>mul_le_mul_of_nonneg_left (l x hx) (h.w hx.1)) h.m.le
lemma Cel.congr (h:Cel t a b) (l:∀x∈Set.Ioc a b,f x=g x) : J t a b f=J t a b g := by
  simp only [J,intervalIntegral.integral_of_le h.lt.le];congr 1
  --> ⊢ ∫ (x : ℝ) in Set.Ioc a b, (1 - t + t * x) * f x ∂volume = ∫ (x : ℝ) in Set.Ioc a b, (1 - t + t * x) * g x ∂volume
  exact setIntegral_congr_fun measurableSet_Ioc fun x hx=>by simp [l x hx]
lemma Cel.var (h:Cel t a b) (hf:Continuous f) (c) : J t a b (fun x=>(f x-c)^2)=J t a b (fun x=>f x^2)-2*c*J t a b f+c^2 := by
  simp only [show ∀x,(f x-c)^2=f x^2-2*c*f x+c^2 from fun x=>by ring];jlin;/-> ⊢ (… + J t a b fun x => c ^ 2) = (J t a b fun x => f x ^ 2) - 2 * c * J t a b f + c ^ 2 -/ rw [h.c]
lemma Cel.jen (h:Cel t a b) (hf:Continuous f) : J t a b f^2≤J t a b (fun x=>f x^2) := by
  have:=h.mono (fun _=>0) (fun x=>(f x-J t a b f)^2) fun _ _=>sq_nonneg _
  --> this : (J t a b fun x => 0) ≤ J t a b fun x => (f x - J t a b f) ^ 2
  rw [h.var hf,h.c] at this;/-> this : 0 ≤ (J t a b fun x => f x ^ 2) - 2 * J t a b f * J t a b f + J t a b f ^ 2 -/ linarith
lemma Cel.r2 (h:Cel 1 a b) : J 1 a b (fun x=>x^2)=(a^2+b^2)/2 := by
  rw [J,div_eq_iff h.m.ne'];simp [←pow_succ',mas];/-> ⊢ (b ^ 4 - a ^ 4) / (3 + 1) = (a ^ 2 + b ^ 2) / 2 * ((b - a) * ((a + b) / 2)) -/ ring
lemma Cel.z1 (h:Cel 0 a b) : J 0 a b (fun x=>x)=(a+b)/2 := by
  rw [J,div_eq_iff h.m.ne'];simp [mas];/-> ⊢ (b ^ 2 - a ^ 2) / 2 = (a + b) / 2 * (b - a) -/ ring
lemma dcont (d:∀x,HasDerivAt f (g x) x) : Continuous f := continuous_iff_continuousAt.2 fun x=>(d x).continuousAt
lemma Jder {F G:ℝ→ℝ→ℝ} (d:∀x y,HasDerivAt (F · y) (G x y) x) (x) (hF:Continuous (fun p:ℝ×ℝ=>F p.1 p.2):=by fun_prop) (hG:Continuous (fun p:ℝ×ℝ=>G p.1 p.2):=by fun_prop) : HasDerivAt (fun x=>J t a b (F x)) (J t a b (G x)) x := by
  obtain ⟨C,hC⟩:=((isCompact_closedBall x 1).prod (isCompact_uIcc (a:=a) (b:=b))).exists_bound_of_continuousOn (f:=fun p:ℝ×ℝ=>(1-t+t*p.2)*G p.1 p.2) (Continuous.continuousOn (by fun_prop))
  --> C : ℝ;  hC : ∀ x_1 ∈ Metric.closedBall x 1 ×ˢ Set.uIcc a b, ‖(1 - t + t * x_1.2) * G x_1.1 x_1.2‖ ≤ C
  exact (intervalIntegral.hasDerivAt_integral_of_dominated_loc_of_deriv_le (F:=fun x y=>(1-t+t*y)*F x y) (F':=fun x y=>(1-t+t*y)*G x y) (bound:=fun _=>C) (Metric.closedBall_mem_nhds x one_pos) (.of_forall fun _=>Continuous.aestronglyMeasurable (by fun_prop)) (by ci) (Continuous.aestronglyMeasurable (by fun_prop)) (.of_forall fun y hy z hz=>hC (z,y) ⟨hz,Set.uIoc_subset_uIcc hy⟩) (by ci) (.of_forall fun y _ z _=>(d z y).const_mul _)).2.div_const _
lemma Cel.ftc (h:Cel t a b) {F F':ℝ→ℝ} (d:∀x,HasDerivAt F (F' x) x) (f:ℝ→ℝ) (l:∀x∈Set.Icc a b,F' x≤(1-t+t*x)*f x) (hf:Continuous f:=by fun_prop) : F b-F a≤ mas t a b*J t a b f := by
  rw [h.mul]
  --> ⊢ F b - F a ≤ ∫ (x : ℝ) in a..b, (1 - t + t * x) * f x
  exact intervalIntegral.sub_le_integral_of_hasDeriv_right_of_le h.lt.le (dcont d).continuousOn (fun x _=>(d x).hasDerivWithinAt) (Continuous.integrableOn_Icc (by fun_prop)) fun x hx=>l x ⟨hx.1.le,hx.2.le⟩
lemma Cel.p0 (h:Cel t a b) : 0≤poi t a b := by
  have:=h.w h.lt.le
  --> this : 0 ≤ 1 - t + t * b
  unfold poi;/-> ⊢ 0 ≤ if 0 < 1 - t + t * a then (1 - t + t * b) / (1 - t + t * a) * ((b - a) / π) ^ 2 else b ^ 2 -/ split_ifs <;> positivity
lemma Cel.poin (h:Cel t a b) (d:∀x,HasDerivAt f (g x) x) (hg:Continuous g) : J t a b (fun x=>f x^2)≤J t a b f^2+poi t a b*J t a b (fun x=>g x^2) := by
  have hf:=dcont d
  --> hf : Continuous f
  suffices ∃c,J t a b (fun x=>(f x-c)^2)≤poi t a b*J t a b (fun x=>g x^2) by
    --> this : ∃ c, (J t a b fun x => (f x - c) ^ 2) ≤ poi t a b * J t a b fun x => g x ^ 2
    obtain ⟨c,k⟩:=this;rw [h.var hf] at k;/-> c : ℝ;  k : (J t a b fun x => f x ^ 2) - 2 * c * J t a b f + c ^ 2 ≤ poi t a b * J t a b fun x => g x ^ 2 -/ nlinarith [sq_nonneg (c-J t a b f)]
  unfold poi;split_ifs with w
  --> w : 0 < 1 - t + t * a
  --> ⊢ ∃ c, (J t a b fun x => (f x - c) ^ 2) ≤ (1 - t + t * b) / (1 - t + t * a) * ((b - a) / π) ^ 2 * J t a b fun x => g x ^ 2
  · have l:=sub_pos.2 h.lt
    --> l : 0 < b - a
    have e:deriv f=g:=funext fun x=>(d x).deriv
    have k:=(expands_cosine_interval h.lt (contDiff_one_iff_deriv.2 ⟨fun x=>(d x).differentiableAt,e ▸ hg⟩)).le (E:=(π/(b-a))^2) {0} (by
      --> ⊢ ∀ m ∉ {0}, (π / (b - a)) ^ 2 ≤ (↑m * π / (b - a)) ^ 2
      intro m hm
      --> m : ℕ;  hm : m ∉ {0}
      have:(1:ℝ)≤ m:=by simp at hm;/-> hm : ¬m = 0 -/ exact_mod_cast Nat.pos_of_ne_zero hm
      gcongr;/-> ⊢ π ≤ ↑m * π -/ nlinarith [pi_pos])
    --> k : ((π / (b - a)) ^ 2 * ∫ (x : ℝ) in Set.Ico a b, f x ^ 2) - ∑ m ∈ {0}, ((π / (b - a)) ^ 2 - (↑m * π / (b - a)) ^ 2) * (∫ (x : ℝ) in Set.Ico a b, cosineMode a b m x * f x) ^ 2 ≤ ∫ (x : ℝ) in Set.Ico a b, deriv f x ^ 2
    have c0:∀x,cosineMode a b 0 x=(√(b-a))⁻¹:=by simp [cosineMode]
    simp only [integral_Ico_eq_integral_Ioc,←intervalIntegral.integral_of_le h.lt.le] at k
    --> k : ((π / (b - a)) ^ 2 * ∫ (x : ℝ) in a..b, f x ^ 2) - ∑ x ∈ {0}, ((π / (b - a)) ^ 2 - (↑x * π / (b - a)) ^ 2) * (∫ (x_1 : ℝ) in a..b, cosineMode a b x x_1 * f x_1) ^ 2 ≤ ∫ (x : ℝ) in a..b, deriv f x ^ 2
    simp [c0,e,mul_pow,sq_sqrt l.le] at k
    --> k : (π / (b - a)) ^ 2 * ∫ (x : ℝ) in a..b, f x ^ 2 ≤ (∫ (x : ℝ) in a..b, g x ^ 2) + (π / (b - a)) ^ 2 * ((b - a)⁻¹ * (∫ (x : ℝ) in a..b, f x) ^ 2)
    have z:Cel 0 a b:=⟨h.lt,.inl rfl⟩
    use J 0 a b f
    --> ⊢ (J t a b fun x => (f x - J 0 a b f) ^ 2) ≤ …
    have k2:J 0 a b (fun x=>(f x-J 0 a b f)^2)≤((b-a)/π)^2*J 0 a b (fun x=>g x^2):=by
      rw [z.var hf];simp [J,mas];field_simp at k ⊢;/-> k : π ^ 2 * (b - a) * ∫ (x : ℝ) in a..b, f x ^ 2 ≤ ((b - a) ^ 3 * ∫ (x : ℝ) in a..b, g x ^ 2) + π ^ 2 * (∫ (x : ℝ) in a..b, f x) ^ 2  ⊢ π ^ 2 * (((b - a) * ∫ (x : ℝ) in a..b, f x ^ 2) - (∫ (x : ℝ) in a..b, f x) ^ 2 * 2 + (∫ (x : ℝ) in a..b, f x) ^ 2) ≤ (b - a) ^ 3 * ∫ (x : ℝ) in a..b, g x ^ 2 -/ nlinarith
    have t0:0≤t:=by obtain r|⟨r,_⟩:=h.ty <;> linarith
    generalize J 0 a b f=c at *
    --> c : ℝ;  k2 : (J 0 a b fun x => (f x - c) ^ 2) ≤ ((b - a) / π) ^ 2 * J 0 a b fun x => g x ^ 2
    --> ⊢ (J t a b fun x => (f x - c) ^ 2) ≤ …
    have k3:=mul_le_mul_of_nonneg_left k2 z.m.le
    --> k3 : (mas 0 a b * J 0 a b fun x => (f x - c) ^ 2) ≤ mas 0 a b * (((b - a) / π) ^ 2 * J 0 a b fun x => g x ^ 2)
    rw [mul_left_comm,z.mul,z.mul] at k3;simp only [sub_zero,zero_mul,add_zero,one_mul] at k3
    --> k3 : ∫ (x : ℝ) in a..b, (f x - c) ^ 2 ≤ ((b - a) / π) ^ 2 * ∫ (x : ℝ) in a..b, g x ^ 2
    have wb:=h.w h.lt.le
    --> wb : 0 ≤ 1 - t + t * b
    apply le_of_mul_le_mul_left _ h.m
    --> ⊢ (mas t a b * J t a b fun x => (f x - c) ^ 2) ≤ mas t a b * (… * J t a b fun x => g x ^ 2)
    rw [mul_left_comm,h.mul,h.mul]
    --> ⊢ ∫ (x : ℝ) in a..b, (1 - t + t * x) * (f x - c) ^ 2 ≤ … * ∫ (x : ℝ) in a..b, (1 - t + t * x) * g x ^ 2
    calc _≤∫ x in a..b,(1-t+t*b)*(f x-c)^2:=intervalIntegral.integral_mono_on h.lt.le (by ci) (by ci) fun x hx=>by gcongr;/-> x : ℝ;  hx : x ∈ Set.Icc a b  ⊢ x ≤ b -/ exact hx.2
      _≤(1-t+t*b)/(1-t+t*a)*((b-a)/π)^2*∫ x in a..b,(1-t+t*a)*g x^2:=by
        ilin;refine (mul_le_mul_of_nonneg_left k3 wb).trans_eq ?_;/-> ⊢ (1 - t + t * b) * (((b - a) / π) ^ 2 * ∫ (x : ℝ) in a..b, g x ^ 2) = … * ((1 - t + t * a) * ∫ (x : ℝ) in a..b, g x ^ 2) -/ field_simp
      _≤_:=mul_le_mul_of_nonneg_left (intervalIntegral.integral_mono_on h.lt.le (by ci) (by ci) fun x hx=>by gcongr;exact hx.1) (by positivity)
  --> w : ¬0 < 1 - t + t * a  ⊢ ∃ c, (J t a b fun x => (f x - c) ^ 2) ≤ b ^ 2 * J t a b fun x => g x ^ 2
  · obtain rfl|⟨rfl,a0⟩:=h.ty
    --> h : Cel 0 a b;  w : ¬0 < 1 - 0 + 0 * a
    --> ⊢ ∃ c, (J 0 a b fun x => (f x - c) ^ 2) ≤ b ^ 2 * J 0 a b fun x => g x ^ 2
    · simp at w
    --> a0 : 0 ≤ a;  h : Cel 1 a b;  w : ¬0 < 1 - 1 + 1 * a
    --> ⊢ ∃ c, (J 1 a b fun x => (f x - c) ^ 2) ≤ b ^ 2 * J 1 a b fun x => g x ^ 2
    obtain rfl:a=0:=by linarith
    --> ⊢ ∃ c, (J 1 0 b fun x => (f x - c) ^ 2) ≤ b ^ 2 * J 1 0 b fun x => g x ^ 2
    use f b
    --> ⊢ (J 1 0 b fun x => (f x - f b) ^ 2) ≤ b ^ 2 * J 1 0 b fun x => g x ^ 2
    have k:=h.ftc (fun x=>(((hasDerivAt_id' x).fun_pow 2).fun_mul (((d x).sub_const (f b)).fun_pow 2)).const_mul (-1)) (fun x=>b^2*g x^2-(f x-f b)^2) (by
      --> ⊢ ∀ x ∈ Set.Icc 0 b, -1 * (↑2 * x ^ (2 - 1) * 1 * (f x - f b) ^ 2 + x ^ 2 * (↑2 * (f x - f b) ^ (2 - 1) * g x)) ≤ (1 - 1 + 1 * x) * (b ^ 2 * g x ^ 2 - (f x - f b) ^ 2)
      intro x ⟨p,q⟩;norm_num
      --> x : ℝ;  p : 0 ≤ x;  q : x ≤ b
      --> ⊢ -(x ^ 2 * (2 * (f x - f b) * g x)) ≤ x * (b ^ 2 * g x ^ 2 - (f x - f b) ^ 2) + 2 * x * (f x - f b) ^ 2
      have:x*(x^2*g x^2)≤x*(b^2*g x^2):=by gcongr
      nlinarith [mul_nonneg p (sq_nonneg (x*g x+(f x-f b)))])
    --> k : -1 * (b ^ 2 * (f b - f b) ^ 2) - -1 * (0 ^ 2 * (f 0 - f b) ^ 2) ≤ mas 1 0 b * J 1 0 b fun x => b ^ 2 * g x ^ 2 - (f x - f b) ^ 2
    jlin at k;/-> k : … ≤ mas 1 0 b * ((b ^ 2 * J 1 0 b fun x => g x ^ 2) - J 1 0 b fun x => (f x - f b) ^ 2) -/ nlinarith [h.m]
lemma Cel.flux (h:Cel t a b) (d:∀x,HasDerivAt f (g x) x) (hg:Continuous g) (p q:ℝ) :
    2*((1-t+t*b)*q*(f b-J t a b f)+(1-t+t*a)*p*(J t a b f-f a))-mas t a b/2*(p^2+q^2)≤ mas t a b*J t a b (fun x=>g x^2) := by
  have hf:=dcont d
  --> hf : Continuous f
  have m:=h.m
  --> m : 0 < mas t a b
  let T x:=mas t a x/mas t a b
  have dT x:HasDerivAt T ((1-t+t*x)/mas t a b) x:=
    ((((hasDerivAt_id' x).sub_const a).fun_mul (((((hasDerivAt_id' x).const_add a).const_mul t).div_const 2).const_add (1-t))).div_const (mas t a b)).congr_deriv (by ring)
  let A:=(1-t+t*a)*p
  let B:=(1-t+t*b)*q-A
  have k:=h.ftc (fun x=>(((((dT x).const_mul B).const_add A).fun_mul (d x)).const_mul 2).fun_sub ((((dT x).const_mul (p^2)).fun_add (((dT x).fun_pow 2).const_mul ((q^2-p^2)/2))).const_mul (mas t a b))) (fun x=>g x^2+2*B/mas t a b*f x) (by
    --> ⊢ ∀ x ∈ Set.Icc a b, 2 * (B * ((1 - t + t * x) / mas t a b) * f x + (A + B * T x) * g x) - mas t a b * (p ^ 2 * ((1 - t + t * x) / mas t a b) + (q ^ 2 - p ^ 2) / 2 * (↑2 * T x ^ (2 - 1) * ((1 - t + t * x) / mas t a b))) ≤ (1 - t + t * x) * (g x ^ 2 + 2 * B / mas t a b * f x)
    intro x ⟨x1,x2⟩
    --> x : ℝ;  x1 : a ≤ x;  x2 : x ≤ b
    have w:=h.w x1
    --> w : 0 ≤ 1 - t + t * x
    have t0:0≤T x:=div_nonneg (by unfold mas;obtain rfl|⟨rfl,_⟩:=h.ty <;> nlinarith) m.le
    have t1:0≤1-T x:=sub_nonneg.2 ((div_le_one m).2 (by unfold mas;/-> ⊢ (x - a) * (1 - t + t * (a + x) / 2) ≤ (b - a) * (1 - t + t * (a + b) / 2) -/ obtain rfl|⟨rfl,_⟩:=h.ty <;> nlinarith))
    have e:(1-t+t*x)^2=(1-T x)*(1-t+t*a)^2+T x*(1-t+t*b)^2:=by
      simp only [T];field_simp;unfold mas;/-> ⊢ (1 - t + t * x) ^ 2 * ((b - a) * (1 - t + t * (a + b) / 2)) = ((b - a) * (1 - t + t * (a + b) / 2) - (x - a) * (1 - t + t * (a + x) / 2)) * (1 - t + t * a) ^ 2 + (x - a) * (1 - t + t * (a + x) / 2) * (1 - t + t * b) ^ 2 -/ ring
    have c:(A+B*T x)^2≤(1-t+t*x)^2*((1-T x)*p^2+T x*q^2):=by
      rw [e];simp only [A,B];/-> ⊢ ((1 - t + t * a) * p + ((1 - t + t * b) * q - (1 - t + t * a) * p) * T x) ^ 2 ≤ ((1 - T x) * (1 - t + t * a) ^ 2 + T x * (1 - t + t * b) ^ 2) * ((1 - T x) * p ^ 2 + T x * q ^ 2) -/ linarith [mul_nonneg (mul_nonneg t0 t1) (sq_nonneg ((1-t+t*a)*q-(1-t+t*b)*p))]
    have c2:2*(A+B*T x)*g x≤(1-t+t*x)*(g x^2+((1-T x)*p^2+T x*q^2)):=by
      apply le_of_sq_le_sq _ (by positivity)
      --> ⊢ (2 * (A + B * T x) * g x) ^ 2 ≤ ((1 - t + t * x) * (g x ^ 2 + ((1 - T x) * p ^ 2 + T x * q ^ 2))) ^ 2
      linarith [mul_le_mul_of_nonneg_left c (sq_nonneg (g x)),sq_nonneg ((1-t+t*x)*(g x^2-((1-T x)*p^2+T x*q^2)))]
    rw [←sub_nonneg] at c2 ⊢;refine c2.trans_eq ?_;norm_num;field_simp;/-> c2 : 0 ≤ (1 - t + t * x) * (g x ^ 2 + ((1 - T x) * p ^ 2 + T x * q ^ 2)) - 2 * (A + B * T x) * g x  ⊢ ((1 - t + t * x) * (g x ^ 2 + ((1 - T x) * p ^ 2 + T x * q ^ 2)) - g x * 2 * (A + T x * B)) * mas t a b = (1 - t + t * x) * (g x ^ 2 * mas t a b + 2 * B * f x) - (2 * ((1 - t + t * x) * B * f x + g x * (A + T x * B) * mas t a b) - (1 - t + t * x) * mas t a b * (p ^ 2 + T x * (q ^ 2 - p ^ 2))) -/ ring)
  --> k : 2 * ((A + B * T b) * f b) - mas t a b * (p ^ 2 * T b + (q ^ 2 - p ^ 2) / 2 * T b ^ 2) - (2 * ((A + B * T a) * f a) - mas t a b * (p ^ 2 * T a + (q ^ 2 - p ^ 2) / 2 * T a ^ 2)) ≤ mas t a b * J t a b fun x => g x ^ 2 + 2 * B / mas t a b * f x
  jlin at k
  --> k : … ≤ mas t a b * ((J t a b fun x => g x ^ 2) + 2 * B / mas t a b * J t a b f)
  rw [show T a=0 by simp [T,mas],show T b=1 from div_self m.ne'] at k
  --> k : 2 * ((A + B * 1) * f b) - mas t a b * (p ^ 2 * 1 + (q ^ 2 - p ^ 2) / 2 * 1 ^ 2) - (2 * ((A + B * 0) * f a) - mas t a b * (p ^ 2 * 0 + (q ^ 2 - p ^ 2) / 2 * 0 ^ 2)) ≤ …
  rw [←sub_nonneg] at k ⊢;refine k.trans_eq ?_;simp only [A,B];field_simp;/-> k : 0 ≤ … - (2 * ((A + B * 1) * f b) - mas t a b * (p ^ 2 * 1 + (q ^ 2 - p ^ 2) / 2 * 1 ^ 2) - (2 * ((A + B * 0) * f a) - mas t a b * (p ^ 2 * 0 + (q ^ 2 - p ^ 2) / 2 * 0 ^ 2)))  ⊢ (long) -/ ring
end
lemma chain {t:ℝ} {r:ℕ→ℝ} {n} (h:∀i<n,Cel t (r i) (r (i+1))) {f g:ℝ→ℝ} (d:∀x,HasDerivAt f (g x) x) (hg:Continuous g) :
    ∑ i∈range n,2*(1-t+t*r (i+1))^2/(mas t (r i) (r (i+1))+mas t (r (min (i+1) (n-1))) (r (min (i+1) (n-1)+1)))*(J t (r (min (i+1) (n-1))) (r (min (i+1) (n-1)+1)) f-J t (r i) (r (i+1)) f)^2≤∑ i∈range n,mas t (r i) (r (i+1))*J t (r i) (r (i+1)) (fun x=>g x^2) := by
  obtain _|n:=n
  --> h : ∀ i < 0, Cel t (r i) (r (i + 1))
  --> ⊢ ∑ i ∈ range 0, 2 * (1 - t + t * r (i + 1)) ^ 2 / (mas t (r i) (r (i + 1)) + mas t (r (min (i + 1) (0 - 1))) (r (min (i + 1) (0 - 1) + 1))) * (J t (r (min (i + 1) (0 - 1))) (r (min (i + 1) (0 - 1) + 1)) f - J t (r i) (r (i + 1)) f) ^ 2 ≤ ∑ i ∈ range 0, …
  · simp
  --> h : ∀ i < n + 1, Cel t (r i) (r (i + 1))
  --> ⊢ ∑ i ∈ range (n + 1), 2 * (1 - t + t * r (i + 1)) ^ 2 / (mas t (r i) (r (i + 1)) + mas t (r (min (i + 1) (n + 1 - 1))) (r (min (i + 1) (n + 1 - 1) + 1))) * (J t (r (min (i + 1) (n + 1 - 1))) (r (min (i + 1) (n + 1 - 1) + 1)) f - J t (r i) (r (i + 1)) f) ^ 2 ≤ ∑ i ∈ range (n + 1), …
  let m i:=mas t (r i) (r (i+1))
  let U i:=J t (r i) (r (i+1)) f
  have K:∀k≤n,∀q,∑ i∈range k,2*(1-t+t*r (i+1))^2/(m i+m (i+1))*(U (i+1)-U i)^2+2*(1-t+t*r (k+1))*q*(f (r (k+1))-U k)-m k/2*q^2≤∑ i∈range (k+1),m i*J t (r i) (r (i+1)) (fun x=>g x^2):=by
    intro k;induction k with
    --> ⊢ 0 ≤ n → ∀ (q : ℝ), ∑ i ∈ range 0, … + 2 * (1 - t + t * r (0 + 1)) * q * (f (r (0 + 1)) - U 0) - m 0 / 2 * q ^ 2 ≤ ∑ i ∈ range (0 + 1), …
    | zero => intro _ q;have:=(h 0 (by omega)).flux d hg 0 q;rw [sum_range_succ];simp only [sum_range_zero,m,U];linarith
    | succ k ih =>
      --> k : ℕ
      --> ih : k ≤ n → ∀ (q : ℝ), ∑ i ∈ range k, 2 * (1 - t + t * r (i + 1)) ^ 2 / (m i + m (i + 1)) * (U (i + 1) - U i) ^ 2 + 2 * (1 - t + t * r (k + 1)) * q * (f (r (k + 1)) - U k) - m k / 2 * q ^ 2 ≤ ∑ i ∈ range (k + 1), m i * J t (r i) (r (i + 1)) fun x => g x ^ 2
      --> ⊢ k + 1 ≤ n → ∀ (q : ℝ), ∑ i ∈ range (k + 1), … + 2 * (1 - t + t * r (k + 1 + 1)) * q * (f (r (k + 1 + 1)) - U (k + 1)) - m (k + 1) / 2 * q ^ 2 ≤ ∑ i ∈ range (k + 1 + 1), …
      intro l q
      --> l : k + 1 ≤ n;  q : ℝ
      let p:=2*(1-t+t*r (k+1))*(U (k+1)-U k)/(m k+m (k+1))
      have z:0< m k+m (k+1):=add_pos (h k (by omega)).m (h _ (by omega)).m
      have e:2*(1-t+t*r (k+1))^2/(m k+m (k+1))*(U (k+1)-U k)^2=2*(1-t+t*r (k+1))*p*(U (k+1)-U k)-(m k+m (k+1))/2*p^2:=by simp only [p];field_simp;/-> ⊢ (1 - t + t * r (k + 1)) ^ 2 * (U (k + 1) - U k) ^ 2 = (1 - t + t * r (k + 1)) ^ 2 * (U (k + 1) - U k) ^ 2 * (2 - 1) -/ ring
      have A:=ih (by omega) p
      --> A : ∑ i ∈ range k, 2 * (1 - t + t * r (i + 1)) ^ 2 / (m i + m (i + 1)) * (U (i + 1) - U i) ^ 2 + 2 * (1 - t + t * r (k + 1)) * p * (f (r (k + 1)) - U k) - m k / 2 * p ^ 2 ≤ ∑ i ∈ range (k + 1), m i * J t (r i) (r (i + 1)) fun x => g x ^ 2
      have B:=(h (k+1) (by omega)).flux d hg p q
      --> B : 2 * ((1 - t + t * r (k + 1 + 1)) * q * (f (r (k + 1 + 1)) - J t (r (k + 1)) (r (k + 1 + 1)) f) + (1 - t + t * r (k + 1)) * p * (J t (r (k + 1)) (r (k + 1 + 1)) f - f (r (k + 1)))) - mas t (r (k + 1)) (r (k + 1 + 1)) / 2 * (p ^ 2 + q ^ 2) ≤ mas t (r (k + 1)) (r (k + 1 + 1)) * J t (r (k + 1)) (r (k + 1 + 1)) fun x => g x ^ 2
      rw [sum_range_succ,sum_range_succ _ (k+1),e];simp only [m,U] at A ⊢;/-> A : ∑ x ∈ range k, 2 * (1 - t + t * r (x + 1)) ^ 2 / (mas t (r x) (r (x + 1)) + mas t (r (x + 1)) (r (x + 1 + 1))) * (J t (r (x + 1)) (r (x + 1 + 1)) f - J t (r x) (r (x + 1)) f) ^ 2 + 2 * (1 - t + t * r (k + 1)) * p * (f (r (k + 1)) - J t (r k) (r (k + 1)) f) - mas t (r k) (r (k + 1)) / 2 * p ^ 2 ≤ ∑ x ∈ range (k + 1), mas t (r x) (r (x + 1)) * J t (r x) (r (x + 1)) fun x => g x ^ 2  ⊢ (long) -/ linarith
  refine le_trans (le_of_eq ?_) (K n le_rfl 0)
  --> ⊢ … = ∑ i ∈ range n, 2 * (1 - t + t * r (i + 1)) ^ 2 / (m i + m (i + 1)) * (U (i + 1) - U i) ^ 2 + 2 * (1 - t + t * r (n + 1)) * 0 * (f (r (n + 1)) - U n) - m n / 2 * 0 ^ 2
  simp [sum_range_succ]
  --> ⊢ ∑ x ∈ range n, 2 * (1 - t + t * r (x + 1)) ^ 2 / (mas t (r x) (r (x + 1)) + mas t (r (min (x + 1) n)) (r (min (x + 1) n + 1))) * (J t (r (min (x + 1) n)) (r (min (x + 1) n + 1)) f - J t (r x) (r (x + 1)) f) ^ 2 = …
  exact sum_congr rfl fun i hi=>by rw [min_eq_left (show i+1≤n from mem_range.1 hi)]
lemma Jsplit {t:ℝ} {r:ℕ→ℝ} {n} (h:∀i<n,Cel t (r i) (r (i+1))) {f:ℝ→ℝ} (hf:Continuous f) : ∫ x in r 0..r n,(1-t+t*x)*f x=∑ i∈range n,mas t (r i) (r (i+1))*J t (r i) (r (i+1)) f := by
  rw [←intervalIntegral.sum_integral_adjacent_intervals (by ci)]
  --> ⊢ ∑ k ∈ range n, ∫ (x : ℝ) in r k..r (k + 1), (1 - t + t * x) * f x = …
  exact sum_congr rfl fun i hi=>((h i (mem_range.1 hi)).mul f).symm
lemma Jsum {t a b n} {f:ℕ→ℝ→ℝ} (h:∀i,Continuous (f i)) : J t a b (fun x=>∑ i∈range n,f i x)=∑ i∈range n,J t a b (f i) := by
  simp only [J,mul_sum];ilin;/-> ⊢ (∑ i ∈ range n, ∫ (x : ℝ) in a..b, (1 - t + t * x) * f i x) / mas t a b = ∑ i ∈ range n, (∫ (x : ℝ) in a..b, (1 - t + t * x) * f i x) / mas t a b -/ rw [sum_div]
def cyl (p r z:ℝ) : Space := (r*cos p)•unit 0+(r*sin p)•unit 1+z•unit 2
@[simp] lemma cy0 (p r z) : cyl p r z 0=r*cos p := by simp [cyl,unit]
@[simp] lemma cy1 (p r z) : cyl p r z 1=r*sin p := by simp [cyl,unit]
@[simp] lemma cy2 (p r z) : cyl p r z 2=z := by simp [cyl,unit]
@[simp] lemma cys (p r:ℝ) : (r*cos p)^2+(r*sin p)^2=r^2 := by linear_combination r^2*sin_sq_add_cos_sq p
@[fun_prop] lemma cyc {X:Type} [TopologicalSpace X] {f g h:X→ℝ} (_:Continuous f) (_:Continuous g) (_:Continuous h) : Continuous fun x=>cyl (f x) (g x) (h x) := by unfold cyl;fun_prop
def ann (a b:ℝ) (Z:Set ℝ) : Set Space := {x|√(x 0^2+x 1^2)∈Set.Ioc a b ∧ x 2∈Z}
lemma annm {a b Z} (h:MeasurableSet Z) : MeasurableSet (ann a b Z) :=
  (measurableSet_Ioc.preimage (f:=fun x:Space=>√(x 0^2+x 1^2)) (by fun_prop)).inter (h.preimage (f:=fun x:Space=>x 2) (by fun_prop))
lemma cylint {a b:ℝ} {Z} (a0:0≤a) (ab:a≤b) (hZ:MeasurableSet Z) {F:Space→ℝ} (hF:Integrable F) (G:ℝ→ℝ→ℝ) (hG:Continuous fun p:ℝ×ℝ=>G p.1 p.2) (e:∀p,∀r∈Set.Ioc a b,∫ z in Z,F (cyl p r z)=G p r) : ∫ x in ann a b Z,F x=∫ p in -π..π,∫ r in a..b,r*G p r := by
  let E:Space≃ᵐ(ℝ×ℝ)×ℝ:=(MeasurableEquiv.toLp 2 _).symm.trans ((MeasurableEquiv.piFinSuccAbove (fun _=>ℝ) 2).trans (((MeasurableEquiv.refl ℝ).prodCongr .finTwoArrow).trans .prodComm))
  have m:MeasurePreserving E:=(Measure.measurePreserving_swap.comp (((MeasurePreserving.id volume).prod (volume_preserving_finTwoArrow ℝ)).comp (volume_preserving_piFinSuccAbove (fun _:Fin 3=>ℝ) 2))).comp (PiLp.volume_preserving_ofLp _)
  have s (p:ℝ×ℝ) z:E.symm (polarCoord.symm p,z)=cyl p.2 p.1 z:=by
    apply E.injective;rw [E.apply_symm_apply];show _=((cyl _ _ _ 0,cyl _ _ _ 1),cyl _ _ _ 2);/-> ⊢ (↑polarCoord.symm p, z) = (((cyl p.2 p.1 z).ofLp 0, (cyl p.2 p.1 z).ofLp 1), (cyl p.2 p.1 z).ofLp 2) -/ simp
  rw [←integral_indicator (annm hZ),←(m.symm E).integral_comp']
  --> ⊢ ∫ (x : (ℝ × ℝ) × ℝ), (ann a b Z).indicator F (E.symm x) ∂volume = …
  refine (integral_prod _ ((m.symm E).integrable_comp_of_integrable (hF.indicator (annm hZ)))).trans ?_
  --> ⊢ ∫ (x : ℝ × ℝ) (y : ℝ), ((ann a b Z).indicator F ∘ ⇑E.symm) (x, y) = …
  rw [←integral_comp_polarCoord_symm]
  --> ⊢ ∫ (p : ℝ × ℝ) in polarCoord.target, p.1 • ∫ (y : ℝ), ((ann a b Z).indicator F ∘ ⇑E.symm) (↑polarCoord.symm p, y) = …
  simp only [Function.comp,s]
  --> ⊢ ∫ (p : ℝ × ℝ) in polarCoord.target, p.1 • ∫ (y : ℝ), (ann a b Z).indicator F (cyl p.2 p.1 y) = …
  rw [setIntegral_congr_fun polarCoord.open_target.measurableSet (g:=(Set.Ioc a b×ˢSet.Ioo (-π) π).indicator fun p=>p.1*G p.2 p.1)]
  --> ⊢ ∫ (x : ℝ × ℝ) in polarCoord.target, (Set.Ioc a b ×ˢ Set.Ioo (-π) π).indicator (fun p => p.1 * G p.2 p.1) x ∂volume = …
  · rw [setIntegral_indicator (measurableSet_Ioc.prod measurableSet_Ioo),(Set.inter_eq_right (s:=polarCoord.target) (t:=Set.Ioc a b×ˢSet.Ioo (-π) π)).2 (fun p hp=>⟨a0.trans_lt hp.1.1,hp.2⟩),Measure.volume_eq_prod,←Measure.prod_restrict,integral_prod_symm]
    --> ⊢ ∫ (y : ℝ) in Set.Ioo (-π) π, ∫ (x : ℝ) in Set.Ioc a b, (x, y).1 * G (x, y).2 (x, y).1 = …
    · simp only [intervalIntegral.integral_of_le ab,intervalIntegral.integral_of_le (neg_le_self pi_pos.le),integral_Ioc_eq_integral_Ioo]
    --> ⊢ Integrable (fun x => x.1 * G x.2 x.1) ((volume.restrict (Set.Ioc a b)).prod (volume.restrict (Set.Ioo (-π) π)))
    rw [Measure.prod_restrict]
    --> ⊢ Integrable (fun x => x.1 * G x.2 x.1) ((volume.prod volume).restrict (Set.Ioc a b ×ˢ Set.Ioo (-π) π))
    exact (ContinuousOn.integrableOn_compact (isCompact_Icc.prod isCompact_Icc) (Continuous.continuousOn (by fun_prop))).mono_set (Set.prod_mono Set.Ioc_subset_Icc_self Set.Ioo_subset_Icc_self)
  --> ⊢ Set.EqOn (fun p => …) ((Set.Ioc a b ×ˢ Set.Ioo (-π) π).indicator fun p => p.1 * G p.2 p.1) polarCoord.target
  · intro p ⟨p1,p2⟩
    --> p : ℝ × ℝ;  p1 : p.1 ∈ Set.Ioi 0;  p2 : p.2 ∈ Set.Ioo (-π) π  ⊢ … p = … (fun p => p.1 * G p.2 p.1) p
    classical
    by_cases k:p.1∈Set.Ioc a b
    --> k : p.1 ∈ Set.Ioc a b
    · simp only [Set.indicator_apply,←e _ _ k,←integral_indicator hZ,ann,Set.mem_setOf_eq,cy0,cy1,cy2,cys,sqrt_sq (le_of_lt p1),k,Set.mem_prod,p2,true_and,if_true,smul_eq_mul]
    --> k : p.1 ∉ Set.Ioc a b
    · simp only [Set.indicator_apply,ann,Set.mem_setOf_eq,cy0,cy1,cys,sqrt_sq (le_of_lt p1),k,Set.mem_prod];/-> ⊢ (p.1 • ∫ (y : ℝ), if False ∧ (cyl p.2 p.1 y).ofLp 2 ∈ Z then F (cyl p.2 p.1 y) else 0) = if False ∧ p.2 ∈ Set.Ioo (-π) π then p.1 * G p.2 p.1 else 0 -/ simp
end
end

-- Module Lo
def Lo.Facts : Prop :=
  (∀ «i» : ℕ, «i» < Numerics.«nr» → (((0 : ℝ) ≤ (Numerics.«rr» «i»)) ∧ ((Numerics.«rr» «i») < (Numerics.«rr» («i» + (1 : ℕ)))))) ∧
  (∀ «j» : ℕ, «j» < Numerics.«nz» → ((Numerics.«zz» «j») < (Numerics.«zz» («j» + (1 : ℕ))))) ∧
  (∀ «a» : ℕ, «a» < Numerics.«nq» → (((0 : ℝ) ≤ … (the rest restates the numerics in Lean)
section

end

-- Module Pot
section
open QM Numerics Finset Real
noncomputable section
def ons (w:ℝ) (x:Space) := ∑ a∈range nq,qq a*softCoulomb (1/√(w+qv a)) ‖x-ax (qc a)‖-1/√(2*π*w)
def onm : ℕ→Space→ℝ
  | 0,x => ons (wid 0) x
  | n+1,x => max (onm n x) (ons (wid (n+1)) x)
lemma onm_ge (n x) : ∀k≤n,ons (wid k) x≤ onm n x := by
  induction n with
  --> ⊢ ∀ k ≤ 0, ons (wid k) x ≤ onm 0 x
  | zero => simp [onm]
  --> ih : ∀ k ≤ n, ons (wid k) x ≤ onm n x  ⊢ ∀ k ≤ n + 1, ons (wid k) x ≤ onm (n + 1) x
  | succ n ih => intro k h;obtain h|rfl:=Nat.of_le_succ h;/-> k : ℕ;  h✝ : k ≤ n + 1;  h : k ≤ n -/ exacts [le_max_of_le_left (ih k h),le_max_right _ _]
lemma onm_eq (n x) : ∃k,onm n x=ons (wid k) x := by
  induction n with
  --> ⊢ ∃ k, onm 0 x = ons (wid k) x
  | zero => exact ⟨0,rfl⟩
  --> ih : ∃ k, onm n x = ons (wid k) x  ⊢ ∃ k, onm (n + 1) x = ons (wid k) x
  | succ n ih => rw [onm,max_def];split_ifs;/-> h✝ : onm n x ≤ ons (wid (n + 1)) x  ⊢ ∃ k, ons (wid (n + 1)) x = ons (wid k) x -/ exacts [⟨_,rfl⟩,ih]
lemma onm_c (n) : Continuous (onm n) ∧ ∃C,∀x,|onm n x|≤C := by
  have K w:Continuous (ons w) ∧ ∃C,∀x,|ons w x|≤C:=by
    have:=dcont (Mesh.hasDerivAt_boys 0)
    --> this : Continuous (boys 0)
    refine ⟨by unfold ons;simp only [softCoulomb_eq_boys];fun_prop,∑ a∈range nq,|qq a| * (2*(1/√(w+qv a))/√π)+|1/√(2*π*w)|,fun x=>(abs_sub _ _).trans (add_le_add ((abs_sum_le_sum_abs _ _).trans (sum_le_sum fun a _=>?_)) le_rfl)⟩
    --> x : Space;  a : ℕ;  x✝ : a ∈ range nq
    --> ⊢ |qq a * softCoulomb (1 / √(w + qv a)) ‖x - ax (qc a)‖| ≤ |qq a| * (2 * (1 / √(w + qv a)) / √π)
    rw [abs_mul];gcongr;/-> ⊢ |softCoulomb (1 / √(w + qv a)) ‖x - ax (qc a)‖| ≤ 2 * (1 / √(w + qv a)) / √π -/ exact abs_softCoulomb_le (by positivity) _
  induction n with
  --> ⊢ Continuous (onm 0) ∧ ∃ C, ∀ (x : Space), |onm 0 x| ≤ C
  | zero => exact K _
  | succ n ih =>
    --> ih : Continuous (onm n) ∧ ∃ C, ∀ (x : Space), |onm n x| ≤ C
    --> ⊢ Continuous (onm (n + 1)) ∧ ∃ C, ∀ (x : Space), |onm (n + 1) x| ≤ C
    obtain ⟨a,C,b⟩:=ih;obtain ⟨c,D,d⟩:=K (wid (n+1))
    --> a : Continuous (onm n);  C : ℝ;  b : ∀ (x : Space), |onm n x| ≤ C;  c : Continuous (ons (wid (n + 1)))
    --> D : ℝ;  d : ∀ (x : Space), |ons (wid (n + 1)) x| ≤ D
    exact ⟨a.max c,max C D,fun x=>abs_max_le_max_abs_abs.trans (max_le_max (b x) (d x))⟩
def cap (d:ℝ) := 1/max d 0.000005
@[fun_prop] lemma capc : Continuous cap := continuous_const.div (by fun_prop) fun _=>by positivity
lemma cap_le (d) : cap d≤1/0.000005 := one_div_le_one_div_of_le (by norm_num) (le_max_right _ _)
lemma capS (c:Space) : Slow fun x=>cap ‖x-c‖ := .of_bounded (by fun_prop) _ fun x=>(abs_of_nonneg (by unfold cap;positivity)).trans_le (cap_le _)
lemma onmS (n) : Slow (onm n) := let ⟨a,C,b⟩:=onm_c n;.of_bounded a.measurable C b
attribute [irreducible] onm
def VV (x:Space) := onm 1000 x-∑ k∈range 5,nZ k*cap ‖x-ax (nC k)‖-rho
@[fun_prop] lemma VVc : Continuous VV := by have:=(onm_c 1000).1;unfold VV;/-> this : Continuous (onm 1000)  ⊢ Continuous fun x => onm 1000 x - ∑ k ∈ range 5, nZ k * cap ‖x - ax (nC k)‖ - rho -/ fun_prop
@[fun_prop] lemma VVs : Slow VV := by have:=onmS 1000;have h k:=capS (ax (nC k));/-> this : Slow (onm 1000);  h : ∀ (k : ℕ), Slow fun x => cap ‖x - ax (nC k)‖ -/ exact (this.sub (Slow.sum _ fun k _=>Slow.mul (by fun_prop) (h k))).sub (by fun_prop)
lemma soft_tan {m:ℝ} (h:0≤ m) (D r) : sf0 m D+sf1 m D*(r^2-D)≤ softCoulomb m r := by
  have K (a b:ℝ):boys 0 a-(b-a)*boys 1 a≤boys 0 b:=by
    unfold boys;rw [←intervalIntegral.integral_const_mul,←intervalIntegral.integral_sub (by ci) (by ci)]
    refine intervalIntegral.integral_mono_on zero_le_one (by ci) (by ci) fun t _=>?_
    --> t : ℝ;  x✝ : t ∈ Set.Icc 0 1
    --> ⊢ t ^ (2 * 0) * rexp (-a * t ^ 2) - (b - a) * (t ^ (2 * 1) * rexp (-a * t ^ 2)) ≤ t ^ (2 * 0) * rexp (-b * t ^ 2)
    have:=mul_le_mul_of_nonneg_right (add_one_le_exp (-b*t^2- -a*t^2)) (exp_pos (-a*t^2)).le
    --> this : (-b * t ^ 2 - -a * t ^ 2 + 1) * rexp (-a * t ^ 2) ≤ rexp (-b * t ^ 2 - -a * t ^ 2) * rexp (-a * t ^ 2)
    rw [←exp_add,sub_add_cancel] at this;norm_num at this ⊢;/-> this : (-(b * t ^ 2) + a * t ^ 2 + 1) * rexp (-(a * t ^ 2)) ≤ rexp (-(b * t ^ 2))  ⊢ rexp (-(a * t ^ 2)) ≤ rexp (-(b * t ^ 2)) + (b - a) * (t ^ 2 * rexp (-(a * t ^ 2))) -/ linarith
  have:=mul_le_mul_of_nonneg_left (K (m^2*D) (m^2*r^2)) (show 0≤2*m/√π by positivity)
  --> this : 2 * m / √π * (boys 0 (m ^ 2 * D) - (m ^ 2 * r ^ 2 - m ^ 2 * D) * boys 1 (m ^ 2 * D)) ≤ 2 * m / √π * boys 0 (m ^ 2 * r ^ 2)
  rw [softCoulomb_eq_boys,sf0,sf1];/-> ⊢ 2 * m / √π * boys 0 (m ^ 2 * D) + -(2 * m / √π * m ^ 2 * boys 1 (m ^ 2 * D)) * (r ^ 2 - D) ≤ 2 * m / √π * boys 0 (m ^ 2 * r ^ 2) -/ linarith
lemma chord {x y d:ℝ} (a:x≤d) (b:d≤y) : cap d≤cha x y-chk x y*d^2 := by
  unfold cha chk;split_ifs with h
  --> h : 5e-6 < x  ⊢ cap d ≤ 1 / x + 1 / (x * y * (x + y)) * x ^ 2 - 1 / (x * y * (x + y)) * d ^ 2
  · have:0<x:=by linarith
    have:0<d:=by linarith
    have:0<y:=by linarith
    rw [cap,max_eq_left (by linarith),←sub_nonneg];rw [←sub_nonneg] at a b
    --> a : 0 ≤ d - x;  b : 0 ≤ y - d
    --> ⊢ 0 ≤ 1 / x + 1 / (x * y * (x + y)) * x ^ 2 - 1 / (x * y * (x + y)) * d ^ 2 - 1 / d
    refine (show 0≤(d-x)*(y-d)*(d+x+y)/(d*x*y*(x+y)) by positivity).trans_eq ?_;field_simp;/-> ⊢ (d - x) * (y - d) * (d + x + y) = d * (y * (x + y) + x ^ 2 - d ^ 2) - x * y * (x + y) -/ ring
  --> h : ¬5e-6 < x  ⊢ cap d ≤ 1 / 5e-6 - 0 * d ^ 2
  · simpa using cap_le d
def lin (j i:ℕ) (a b c d r z:ℝ) := aff 1 j i a b c d*(r^2-(a^2+b^2)/2)+aff 2 j i a b c d*(z-(c+d)/2)
lemma aff_le (F:Lo.Facts) (j i p) {a b c d r z:ℝ} (a0:0≤a) (hr:r∈Set.Icc a b) (hz:z∈Set.Icc c d) : aff 0 j i a b c d+lin j i a b c d r z≤VV (cyl p r z) ∧ |lin j i a b c d r z|≤ osc j i a b c d := by
  have r1:a^2≤r^2:=by gcongr;/-> ⊢ a ≤ r -/ exact hr.1
  have r2:r^2≤b^2:=pow_le_pow_left₀ (a0.trans hr.1) hr.2 2
  obtain ⟨z1,z2⟩:=hz
  --> z1 : c ≤ z;  z2 : z ≤ d
  have D c:‖cyl p r z-ax c‖^2=r^2+(z-c)^2:=by simp [dax]
  constructor
  --> ⊢ aff 0 j i a b c d + lin j i a b c d r z ≤ VV (cyl p r z)
  · have A:∑ k∈range 5,(nZ k*chk (dlo a c d k) (dhi b c d k)*nC k^2-nZ k*cha (dlo a c d k) (dhi b c d k)+(r^2+z^2)*(nZ k*chk (dlo a c d k) (dhi b c d k))+(-2*z)*(nZ k*chk (dlo a c d k) (dhi b c d k)*nC k)+nZ k*cap ‖cyl p r z-ax (nC k)‖)≤0:=by
      refine sum_nonpos fun k _=>?_
      --> k : ℕ;  x✝ : k ∈ range 5  ⊢ … + nZ k * cap ‖cyl p r z - ax (nC k)‖ ≤ 0
      have l:dlo a c d k≤‖cyl p r z-ax (nC k)‖:=by
        refine sqrt_le_iff.2 ⟨norm_nonneg _,?_⟩;rw [D,←sq_abs (z-_)]
        --> ⊢ a ^ 2 + max 0 (max (c - nC k) (nC k - d)) ^ 2 ≤ r ^ 2 + |z - nC k| ^ 2
        refine add_le_add r1 (pow_le_pow_left₀ (le_max_left _ _) ?_ 2);clear * - z1 z2;/-> ⊢ max 0 (max (c - nC k) (nC k - d)) ≤ |z - nC k| -/ grind
      have u:‖cyl p r z-ax (nC k)‖≤dhi b c d k:=by
        apply le_sqrt_of_sq_le;rw [D,←sq_abs (z-_)]
        --> ⊢ r ^ 2 + |z - nC k| ^ 2 ≤ b ^ 2 + max (d - nC k) (nC k - c) ^ 2
        refine add_le_add r2 (pow_le_pow_left₀ (abs_nonneg _) ?_ 2);clear * - z1 z2;/-> ⊢ |z - nC k| ≤ max (d - nC k) (nC k - c) -/ grind
      have:=mul_le_mul_of_nonneg_left (chord l u) (nZ0 k);rw [D] at this;/-> this : nZ k * cap ‖cyl p r z - ax (nC k)‖ ≤ nZ k * (cha (dlo a c d k) (dhi b c d k) - chk (dlo a c d k) (dhi b c d k) * (r ^ 2 + (z - nC k) ^ 2)) -/ linarith
    have B:∑ k∈range nq,(qq k*sf0 (1/√(cw j i+qv k)) (cD j i k)+slp j i k*(qc k^2-cD j i k)+(r^2+z^2)*slp j i k+(-2*z)*(slp j i k*qc k))≤∑ k∈range nq,qq k*softCoulomb (1/√(cw j i+qv k)) ‖cyl p r z-ax (qc k)‖:=by
      refine sum_le_sum fun k hk=>le_trans (le_of_eq ?_) (mul_le_mul_of_nonneg_left (soft_tan (by positivity) (cD j i k) _) (F.2.2.1 k (mem_range.1 hk)).1)
      --> k : ℕ;  hk : k ∈ range nq
      --> ⊢ … + -2 * z * (slp j i k * qc k) = qq k * (sf0 (1 / √(cw j i + qv k)) (cD j i k) + sf1 (1 / √(cw j i + qv k)) (cD j i k) * (‖cyl p r z - ax (qc k)‖ ^ 2 - cD j i k))
      rw [D,slp];/-> ⊢ … + qq k * … * (qc k ^ 2 - cD j i k) + (r ^ 2 + z ^ 2) * (qq k * sf1 (1 / √(cw j i + qv k)) (cD j i k)) + -2 * z * (qq k * sf1 (1 / √(cw j i + qv k)) (cD j i k) * qc k) = qq k * (sf0 (1 / √(cw j i + qv k)) (cD j i k) + sf1 (1 / √(cw j i + qv k)) (cD j i k) * (r ^ 2 + (z - qc k) ^ 2 - cD j i k)) -/ ring
    have C:ons (cw j i) _≤_:=onm_ge 1000 (cyl p r z) _ (min_le_right (wk j i) 1000)
    --> C : ons (cw j i) (cyl p r z) ≤ onm 1000 (cyl p r z)
    have E (g:ℝ):min 0 g*((d-c)/2)^2≤g*(z-(c+d)/2)^2:=(mul_le_mul_of_nonpos_left (by nlinarith only [z1,z2]) (min_le_left _ _)).trans (mul_le_mul_of_nonneg_right (min_le_right _ _) (sq_nonneg _))
    specialize E (∑ k∈range nq,slp j i k+∑ k∈range 5,nZ k*chk (dlo a c d k) (dhi b c d k))
    --> E : min 0 (∑ k ∈ range nq, slp j i k + ∑ k ∈ range 5, nZ k * chk (dlo a c d k) (dhi b c d k)) * ((d - c) / 2) ^ 2 ≤ (∑ k ∈ range nq, slp j i k + ∑ k ∈ range 5, nZ k * chk (dlo a c d k) (dhi b c d k)) * (z - (c + d) / 2) ^ 2
    simp only [lin,aff,VV,eC,ons,sum_add_distrib,←mul_sum,if_true,one_ne_zero,two_ne_zero,OfNat.ofNat_ne_one,if_false] at A B C ⊢
    --> C : ∑ a ∈ range nq, qq a * softCoulomb (1 / √(cw j i + qv a)) ‖cyl p r z - ax (qc a)‖ - 1 / √(2 * π * cw j i) ≤ onm 1000 (cyl p r z)
    --> A : ∑ x ∈ range 5, (nZ x * chk (dlo a c d x) (dhi b c d x) * nC x ^ 2 - nZ x * cha (dlo a c d x) (dhi b c d x)) + (r ^ 2 + z ^ 2) * ∑ i ∈ range 5, nZ i * chk (dlo a c d i) (dhi b c d i) + -2 * z * ∑ i ∈ range 5, nZ i * chk (dlo a c d i) (dhi b c d i) * nC i + ∑ x ∈ range 5, nZ x * cap ‖cyl p r z - ax (nC x)‖ ≤ 0
    --> B : ∑ x ∈ range nq, qq x * sf0 (1 / √(cw j i + qv x)) (cD j i x) + ∑ x ∈ range nq, slp j i x * (qc x ^ 2 - cD j i x) + (r ^ 2 + z ^ 2) * ∑ i_1 ∈ range nq, slp j i i_1 + -2 * z * ∑ i_1 ∈ range nq, slp j i i_1 * qc i_1 ≤ …
    --> ⊢ (long)
    linarith
  --> ⊢ |lin j i a b c d r z| ≤ osc j i a b c d
  · refine (abs_add_le _ _).trans ?_;rw [abs_mul,abs_mul,osc];/-> ⊢ |aff 1 j i a b c d| * |r ^ 2 - (a ^ 2 + b ^ 2) / 2| + |aff 2 j i a b c d| * |z - (c + d) / 2| ≤ |aff 1 j i a b c d| * ((b ^ 2 - a ^ 2) / 2) + |aff 2 j i a b c d| * ((d - c) / 2) -/ gcongr <;> rw [abs_le] <;> constructor <;> linarith
lemma Cel.sub {t a b} (h:Cel t a b) (k) : Cel t (sb a b k) (sb a b (k+1)) := by
  have:=sub_pos.2 h.lt
  --> this : 0 < b - a
  refine ⟨by unfold sb;push_cast;linarith,h.ty.imp_right fun ⟨x,y⟩=>⟨x,by unfold sb;/-> x✝ : t = 1 ∧ 0 ≤ a;  x : t = 1;  y : 0 ≤ a  ⊢ 0 ≤ a + (b - a) * ↑k / 6 -/ positivity⟩⟩
lemma Cel.six {t a b} (h:Cel t a b) {f} (hf:Continuous f) : J t a b f=∑ k∈range 6,mas t (sb a b k) (sb a b (k+1))/mas t a b*J t (sb a b k) (sb a b (k+1)) f := by
  simp only [div_mul_eq_mul_div,←sum_div];rw [←Jsplit (fun k _=>h.sub k) hf];/-> ⊢ J t a b f = (∫ (x : ℝ) in sb a b 0..sb a b 6, (1 - t + t * x) * f x) / mas t a b -/ simp [sb,J]
lemma mono2 {a b c d} (R:Cel 1 a b) (Z:Cel 0 c d) (f g:ℝ→ℝ→ℝ) (l:∀r∈Set.Icc a b,∀z∈Set.Icc c d,f r z≤g r z) (hf:Continuous (fun p:ℝ×ℝ=>f p.1 p.2):=by fun_prop) (hg:Continuous (fun p:ℝ×ℝ=>g p.1 p.2):=by fun_prop) : J 1 a b (fun r=>J 0 c d fun z=>f r z)≤J 1 a b (fun r=>J 0 c d fun z=>g r z) := R.mono _ _ (fun r h=>Z.mono (f r) (g r) (l r h))
def Av (j i:ℕ) (f:ℝ→ℝ→ℝ) := J 1 (rr i) (rr (i+1)) fun r=>J 0 (zz j) (zz (j+1)) fun z=>f r z
lemma cR (F:Lo.Facts) {i} (h:i∈range nr) : Cel 1 (rr i) (rr (i+1)) := let k:=F.1 i (mem_range.1 h);⟨k.2,.inr ⟨rfl,k.1⟩⟩
lemma cZ (F:Lo.Facts) {j} (h:j∈range nz) : Cel 0 (zz j) (zz (j+1)) := ⟨F.2.1 j (mem_range.1 h),.inl rfl⟩
lemma Cel.a0 {a b} (h:Cel 1 a b) : 0≤a := (h.ty.resolve_left one_ne_zero).2
lemma harm (F:Lo.Facts) {j i} (hj:j∈range nz) (hi:i∈range nr) (p) (h:∀l<6,∀k<6,sB j i l k< sA j i l k) {u:ℝ→ℝ→ℝ} (hu:Continuous fun p:ℝ×ℝ=>u p.1 p.2) (y:ℝ) : -y^2*har j i≤Av j i fun r z=>VV (cyl p r z)*u r z^2+cK j i*u r z^2-2*y*u r z := by
  have R:=cR F hi;have Z:=cZ F hj
  --> R : Cel 1 (rr i) (rr (i + 1));  Z : Cel 0 (zz j) (zz (j + 1))
  have S (f:ℝ→ℝ→ℝ) (hf:Continuous fun p:ℝ×ℝ=>f p.1 p.2):Av j i f=_:=congrArg (J 1 (rr i) (rr (i+1))) (funext fun r=>Z.six (f:=f r) (by fun_prop))
  --> S : ∀ (f : ℝ → ℝ → ℝ), (Continuous fun p => f p.1 p.2) → Av j i f = J 1 (rr i) (rr (i + 1)) fun r => ∑ k ∈ range 6, mas 0 (sb (zz j) (zz (j + 1)) k) (sb (zz j) (zz (j + 1)) (k + 1)) / mas 0 (zz j) (zz (j + 1)) * J 0 (sb (zz j) (zz (j + 1)) k) (sb (zz j) (zz (j + 1)) (k + 1)) (f r)
  rw [S _ (by fun_prop),Jsum (by intros;fun_prop),har,sum_div,mul_sum];refine sum_le_sum fun l hl=>?_
  --> l : ℕ;  hl : l ∈ range 6  ⊢ (long)
  rw [Jmul,R.six (by fun_prop),sum_div,mul_sum,mul_sum];refine sum_le_sum fun k hk=>?_
  --> k : ℕ;  hk : k ∈ range 6  ⊢ (long)
  specialize h l (mem_range.1 hl) k (mem_range.1 hk)
  --> h : sB j i l k < sA j i l k  ⊢ (long)
  have M:=mono2 (R.sub k) (Z.sub l) (fun r z=> -y^2/(sA j i l k^2-sB j i l k^2)*(sA j i l k-lin j i (sb (rr i) (rr (i+1)) k) (sb (rr i) (rr (i+1)) (k+1)) (sb (zz j) (zz (j+1)) l) (sb (zz j) (zz (j+1)) (l+1)) r z)) (fun r z=>VV (cyl p r z)*u r z^2+cK j i*u r z^2-2*y*u r z) (by
    --> ⊢ ∀ r ∈ Set.Icc (sb (rr i) (rr (i + 1)) k) (sb (rr i) (rr (i + 1)) (k + 1)), ∀ z ∈ Set.Icc (sb (zz j) (zz (j + 1)) l) (sb (zz j) (zz (j + 1)) (l + 1)), -y ^ 2 / (sA j i l k ^ 2 - sB j i l k ^ 2) * (sA j i l k - lin j i (sb (rr i) (rr (i + 1)) k) (sb (rr i) (rr (i + 1)) (k + 1)) (sb (zz j) (zz (j + 1)) l) (sb (zz j) (zz (j + 1)) (l + 1)) r z) ≤ …
    intro r hr z hz
    --> r : ℝ;  hr : r ∈ Set.Icc (sb (rr i) (rr (i + 1)) k) (sb (rr i) (rr (i + 1)) (k + 1));  z : ℝ
    --> hz : z ∈ Set.Icc (sb (zz j) (zz (j + 1)) l) (sb (zz j) (zz (j + 1)) (l + 1))
    obtain ⟨a,b⟩:=aff_le F j i p (R.sub k).a0 hr hz
    --> a : aff 0 j i (sb (rr i) (rr (i + 1)) k) (sb (rr i) (rr (i + 1)) (k + 1)) (sb (zz j) (zz (j + 1)) l) (sb (zz j) (zz (j + 1)) (l + 1)) + lin j i (sb (rr i) (rr (i + 1)) k) (sb (rr i) (rr (i + 1)) (k + 1)) (sb (zz j) (zz (j + 1)) l) (sb (zz j) (zz (j + 1)) (l + 1)) r z ≤ VV (cyl p r z)
    --> b : |lin j i (sb (rr i) (rr (i + 1)) k) (sb (rr i) (rr (i + 1)) (k + 1)) (sb (zz j) (zz (j + 1)) l) (sb (zz j) (zz (j + 1)) (l + 1)) r z| ≤ osc j i (sb (rr i) (rr (i + 1)) k) (sb (rr i) (rr (i + 1)) (k + 1)) (sb (zz j) (zz (j + 1)) l) (sb (zz j) (zz (j + 1)) (l + 1))
    generalize lin j i _ _ _ _ r z=L at *
    --> L : ℝ;  a : … + L ≤ VV (cyl p r z)
    --> b : |L| ≤ osc j i (sb (rr i) (rr (i + 1)) k) (sb (rr i) (rr (i + 1)) (k + 1)) (sb (zz j) (zz (j + 1)) l) (sb (zz j) (zz (j + 1)) (l + 1))
    --> ⊢ … * (sA j i l k - L) ≤ …
    replace a:sA j i l k+L≤VV (cyl p r z)+cK j i:=by unfold sA;/-> ⊢ aff 0 j i (sb (rr i) (rr (i + 1)) k) (sb (rr i) (rr (i + 1)) (k + 1)) (sb (zz j) (zz (j + 1)) l) (sb (zz j) (zz (j + 1)) (l + 1)) + cK j i + L ≤ VV (cyl p r z) + cK j i -/ linarith
    change |L|≤ sB j i l k at b
    generalize sA j i l k=A at *;generalize sB j i l k=B at *
    --> A : ℝ;  a : A + L ≤ VV (cyl p r z) + cK j i;  B : ℝ;  b : |L| ≤ B;  h : B < A
    --> ⊢ -y ^ 2 / (A ^ 2 - B ^ 2) * (A - L) ≤ VV (cyl p r z) * u r z ^ 2 + cK j i * u r z ^ 2 - 2 * y * u r z
    obtain ⟨b1,b2⟩:=abs_le.1 b
    --> b1 : -B ≤ L;  b2 : L ≤ B
    have p1:0<A+L:=by linarith
    have c:1/(A+L)≤(A-L)/(A^2-B^2):=by rw [div_le_div_iff₀ p1 (by nlinarith)];/-> ⊢ 1 * (A ^ 2 - B ^ 2) ≤ (A - L) * (A + L) -/ nlinarith
    have d:0≤(A+L)*u r z^2-2*y*u r z+y^2*(1/(A+L)):=(show 0≤((A+L)*u r z-y)^2/(A+L) by positivity).trans_eq (by field_simp;/-> ⊢ ((A + L) * u r z - y) ^ 2 = (A + L) * u r z * ((A + L) * u r z - y * 2) + y ^ 2 -/ ring)
    linear_combination d+y^2*c+u r z^2*a) (by unfold lin;fun_prop)
  conv_lhs at M => simp (disch:=fun_prop) only [lin,Jadd,Jsub,Jmul,(Z.sub l).c,(R.sub k).c,(Z.sub l).z1,(R.sub k).r2]
  refine le_trans (le_of_eq ?_) (mul_le_mul_of_nonneg_left (mul_le_mul_of_nonneg_left M (div_pos (R.sub k).m R.m).le) (div_pos (Z.sub l).m Z.m).le)
  unfold mr mz;ring
lemma cell_le (F:Lo.Facts) {j i} (hj:j∈range nz) (hi:i∈range nr) (p) {u v w:ℝ→ℝ→ℝ} (hu:Continuous fun p:ℝ×ℝ=>u p.1 p.2) (hv:Continuous fun p:ℝ×ℝ=>v p.1 p.2) (hw:Continuous fun p:ℝ×ℝ=>w p.1 p.2) (dv:∀r z,HasDerivAt (u · z) (v r z) r) (dw:∀r z,HasDerivAt (u r) (w r z) z) (wall:∀r z,2.2<r→u r z=0) : Ve j i*Av j i u^2≤Av j i (fun r z=>VV (cyl p r z)*u r z^2)+0.0016*(Av j i (fun r z=>v r z^2)+Av j i (fun r z=>w r z^2)) := by
  have R:=cR F hi;have Z:=cZ F hj
  --> R : Cel 1 (rr i) (rr (i + 1));  Z : Cel 0 (zz j) (zz (j + 1))
  have je {f:ℝ→ℝ→ℝ} (hf:Continuous fun p:ℝ×ℝ=>f p.1 p.2):J 1 (rr i) (rr (i+1)) (fun r=>J 0 (zz j) (zz (j+1)) (f r)^2)≤Av j i fun r z=>f r z^2:=R.mono _ _ (fun r _=>Z.jen (by fun_prop))
  have v0:=(sq_nonneg _).trans ((R.jen (by fun_prop)).trans (je hv))
  --> v0 : 0 ≤ Av j i fun r z => v r z ^ 2
  have w0:=(sq_nonneg _).trans ((R.jen (by fun_prop)).trans (je hw))
  --> w0 : 0 ≤ Av j i fun r z => w r z ^ 2
  have u0:Av j i u^2≤_:=(R.jen (by fun_prop)).trans (je hu)
  --> u0 : Av j i u ^ 2 ≤ Av j i fun r z => u r z ^ 2
  rw [Ve];split_ifs with a
  --> a : 2.2 < rr i  ⊢ 100000000000 * Av j i u ^ 2 ≤ …
  · have A:Av j i u=0:=(R.congr (g:=fun _=>0) fun r h=>by simp [wall r _ (a.trans h.1),Z.c]).trans (R.c 0)
    have B:Av j i (fun r z=>VV (cyl p r z)*u r z^2)=0:=(R.congr (g:=fun _=>0) fun r h=>by simp [wall r _ (a.trans h.1),Z.c]).trans (R.c 0)
    rw [A,B];/-> ⊢ 100000000000 * 0 ^ 2 ≤ 0 + 16e-4 * ((Av j i fun r z => v r z ^ 2) + Av j i fun r z => w r z ^ 2) -/ linarith
  --> a : ¬2.2 < rr i  ⊢ (1 / har j i - cK j i) * Av j i u ^ 2 ≤ …
  · obtain ⟨h0,h⟩:=(F.2.2.2.2.2.1 j (mem_range.1 hj) i (mem_range.1 hi))
    --> h0 : 0 < har j i;  h : ∀ l < 6, ∀ k < 6, sB j i l k < sA j i l k
    have A:=harm F hj hi p h hu (Av j i u/har j i)
    --> A : -(Av j i u / har j i) ^ 2 * har j i ≤ Av j i fun r z => VV (cyl p r z) * u r z ^ 2 + cK j i * u r z ^ 2 - 2 * (Av j i u / har j i) * u r z
    have B:=R.mono _ _ (fun r _=>Z.poin (dw r) (by fun_prop))
    --> B : (J 1 (rr i) (rr (i + 1)) fun r => J 0 (zz j) (zz (j + 1)) fun x => u r x ^ 2) ≤ J 1 (rr i) (rr (i + 1)) fun r => J 0 (zz j) (zz (j + 1)) (u r) ^ 2 + poi 0 (zz j) (zz (j + 1)) * J 0 (zz j) (zz (j + 1)) fun x => w r x ^ 2
    have C:=R.poin (fun r=>Jder (t:=0) (a:=zz j) (b:=zz (j+1)) (F:=u) dv r) (by fun_prop)
    --> C : (J 1 (rr i) (rr (i + 1)) fun x => J 0 (zz j) (zz (j + 1)) (u x) ^ 2) ≤ (J 1 (rr i) (rr (i + 1)) fun x => J 0 (zz j) (zz (j + 1)) (u x)) ^ 2 + poi 1 (rr i) (rr (i + 1)) * J 1 (rr i) (rr (i + 1)) fun x => J 0 (zz j) (zz (j + 1)) (v x) ^ 2
    have D:=mul_le_mul_of_nonneg_left (je hv) R.p0
    --> D : (poi 1 (rr i) (rr (i + 1)) * J 1 (rr i) (rr (i + 1)) fun r => J 0 (zz j) (zz (j + 1)) (v r) ^ 2) ≤ poi 1 (rr i) (rr (i + 1)) * Av j i fun r z => v r z ^ 2
    let M:=max (poi 1 (rr i) (rr (i+1))) (poi 0 (zz j) (zz (j+1)))
    have M0:0<M:=lt_max_of_lt_right (by have:=sub_pos.2 Z.lt;simp [poi];/-> this : 0 < zz (j + 1) - zz j  ⊢ 0 < ((zz (j + 1) - zz j) / π) ^ 2 -/ positivity)
    have E:Av j i (fun r z=>u r z^2)≤Av j i u^2+M*(Av j i (fun r z=>v r z^2)+Av j i (fun r z=>w r z^2)):=by
      have a:=mul_le_mul_of_nonneg_right (show _≤M from le_max_left _ _) v0
      --> a : (poi 1 (rr i) (rr (i + 1)) * Av j i fun r z => v r z ^ 2) ≤ M * Av j i fun r z => v r z ^ 2
      have b:=mul_le_mul_of_nonneg_right (show _≤M from le_max_right _ _) w0
      --> b : (poi 0 (zz j) (zz (j + 1)) * Av j i fun r z => w r z ^ 2) ≤ M * Av j i fun r z => w r z ^ 2
      jlin at B;unfold Av at *;linarith
    have G:=mul_le_mul_of_nonneg_left E (show 0≤cK j i from div_nonneg (by norm_num) M0.le)
    --> G : (cK j i * Av j i fun r z => u r z ^ 2) ≤ cK j i * (Av j i u ^ 2 + M * ((Av j i fun r z => v r z ^ 2) + Av j i fun r z => w r z ^ 2))
    rw [mul_add,←mul_assoc,show cK j i*M=0.0016 from div_mul_cancel₀ _ M0.ne'] at G
    --> G : … ≤ cK j i * Av j i u ^ 2 + 16e-4 * …
    rw [show -(Av j i u/har j i)^2*har j i= -Av j i u^2/har j i by field_simp] at A
    --> A : -Av j i u ^ 2 / har j i ≤ …
    unfold Av at A G ⊢;jlin at A;linear_combination A+G
end
end

-- Module Disc
section
open QM Numerics Finset Real
noncomputable section
def QQ (m:ℕ) (U:ℕ→ℕ→ℝ) := ∑ j∈range nz,∑ i∈range nr,(mr i*mz j*(Ve j i+(m:ℝ)^2*(0.4999/sm i))*U j i^2+0.4983*mz j*cr i*(U j (min (i+1) (nr-1))-U j i)^2+0.4983*mr i*cz j*(U (min (j+1) (nz-1)) i-U j i)^2)
def OV (m k n:ℕ) (U:ℕ→ℕ→ℝ) := ∑ j∈range n,∑ i∈range nr,oo m k j i*(mr i*mz j)*U j i
lemma qout (n) (a x:ℕ→ℝ) : quad n (fun p q=>a p*a q) x=(∑ p∈range n,a p*x p)^2 := by
  rw [sq,sum_mul_sum];exact sum_congr rfl fun _ _=>sum_congr rfl fun _ _=>by ring
lemma dds {a n} (h:a<n) (x:ℕ→ℝ) : ∑ p∈range n,dd a p*x p=x a := by simp [dd,h]
lemma disc (F:Lo.Facts) (m) (hm:m<3) (U) : 0≤QQ m U+∑ k∈range 7,OV m k nz U^2 := by
  obtain ⟨-,-,-,-,-,-,A,B,-⟩:=F
  --> A : ∀ j < nz, ∀ m < 3, psd (NS + NS) fun p q => stp m j p q
  --> B : ∀ m < 3, psd NS fun p q => St m nz p q + ∑ k ∈ range 7, dd (nr + k) p * dd (nr + k) q
  have N:NS=nr+7:=rfl
  let X j p:=if p<nr then U (min j (nz-1)) p else OV m (p-nr) j U
  let E j:=quad NS (St m j) (X j)
  have e0:E 0=0:=sum_eq_zero fun p _=>sum_eq_zero fun q _=>by
    --> p : ℕ;  x✝¹ : p ∈ range NS;  q : ℕ;  x✝ : q ∈ range NS  ⊢ X 0 p * St m 0 p q * X 0 q = 0
    by_cases h:p<nr
    --> h : p < nr
    · simp [St,h.not_ge]
    --> h : ¬p < nr
    · simp [X,h,OV]
  have e1:0≤E nz+∑ k∈range 7,OV m k nz U^2:=by
    have:0≤quad NS _ (X nz):=B m hm (X nz)
    --> this : 0 ≤ quad NS (fun p q => St m nz p q + ∑ k ∈ range 7, dd (nr + k) p * dd (nr + k) q) (X nz)
    simp only [quad_add,quad_sum,qout] at this
    --> this : 0 ≤ quad NS (St m nz) (X nz) + ∑ x ∈ range 7, (∑ p ∈ range NS, dd (nr + x) p * X nz p) ^ 2
    refine this.trans_eq (congrArg _ (sum_congr rfl fun k hk=>?_));rw [mem_range] at hk;rw [dds (by omega)];/-> k : ℕ;  hk : k < 7  ⊢ X nz (nr + k) ^ 2 = OV m k nz U ^ 2 -/ simp [X]
  suffices E nz-E 0≤QQ m U by linarith
  rw [←sum_range_sub];refine sum_le_sum fun j hj=>?_
  --> j : ℕ;  hj : j ∈ range nz
  --> ⊢ E (j + 1) - E j ≤ ∑ i ∈ range nr, (mr i * mz j * (Ve j i + ↑m ^ 2 * (0.4999 / sm i)) * U j i ^ 2 + 0.4983 * mz j * cr i * (U j (min (i + 1) (nr - 1)) - U j i) ^ 2 + 0.4983 * mr i * cz j * (U (min (j + 1) (nz - 1)) i - U j i) ^ 2)
  rw [mem_range] at hj
  --> hj : j < nz
  have mj:min j (nz-1)=j:=by omega
  let Y p:=if p<NS then X j p else X (j+1) (p-NS)
  have y1 p (h:p<NS):Y p=X j p:=if_pos h
  have y2 p:Y (NS+p)=X (j+1) p:=by simp [Y]
  have y3 p (h:p<nr):Y p=U j p:=by rw [y1 p (by omega)];/-> ⊢ X j p = U j p -/ simp [X,h,mj]
  have H:0≤quad (NS+NS) (fun p q=>stp m j p q) Y:=A j hj m hm Y
  have z (a b c x y w:ℝ) (p i k l:ℕ):(if p=i ∨ p=k ∨ p=l then a*(dd i p*x)+b*((dd k p-dd i p)*y)+c*((dd l p-dd i p)*w) else 0)=a*(dd i p*x)+b*((dd k p-dd i p)*y)+c*((dd l p-dd i p)*w):=by
    split_ifs with h;rfl;simp only [not_or] at h;/-> h : ¬p = i ∧ ¬p = k ∧ ¬p = l  ⊢ 0 = a * (dd i p * x) + b * ((dd k p - dd i p) * y) + c * ((dd l p - dd i p) * w) -/ simp [dd,h]
  simp only [stp,z] at H
  simp only [quad_add,quad_sub,quad_sum,quad_mul,qout] at H
  rw [←sub_nonneg,sub_sub_eq_add_sub,add_sub_assoc,add_comm,←add_zero (_+_)]
  --> ⊢ 0 ≤ E j - E (j + 1) + … + 0
  refine H.trans_eq (congrArg₂ _ (congrArg₂ _ (congrArg₂ _ ?_ ?_) (sum_congr rfl fun i hi=>?_)) (sum_eq_zero fun k hk=>?_))
  --> ⊢ quad (NS + NS) (fun i j_1 => if i < NS ∧ j_1 < NS then St m j i j_1 else 0) Y = E j
  · simp [E,quad,sum_range_add];refine sum_congr rfl fun p hp=>sum_congr rfl fun q hq=>?_
    --> p : ℕ;  hp : p ∈ range NS;  q : ℕ;  hq : q ∈ range NS
    --> ⊢ (if p < NS ∧ q < NS then Y p * St m j p q * Y q else 0) = X j p * St m j p q * X j q
    rw [mem_range] at hp hq;/-> hp : p < NS;  hq : q < NS -/ simp [hp,hq,y1]
  --> ⊢ quad (NS + NS) (fun i j_1 => if NS ≤ i ∧ NS ≤ j_1 then St m (j + 1) (i - NS) (j_1 - NS) else 0) Y = E (j + 1)
  · have w (f:ℕ→ℝ):∑ p∈range (NS+NS),(if NS≤p then f p else 0)=∑ p∈range NS,f (NS+p):=by
      rw [sum_range_add,sum_eq_zero fun p hp=>if_neg (mem_range.1 hp).not_ge];/-> ⊢ (0 + ∑ x ∈ range NS, if NS ≤ NS + x then f (NS + x) else 0) = ∑ p ∈ range NS, f (NS + p) -/ simp
    simp [E,quad,ite_and,w,y2]
  --> i : ℕ;  hi : i ∈ range nr
  --> ⊢ … * (∑ p ∈ range (NS + NS), dd i p * Y p) ^ 2 + 0.4983 * mz j * cr i * (∑ p ∈ range (NS + NS), (dd (min (i + 1) (nr - 1)) p - dd i p) * Y p) ^ 2 + 0.4983 * mr i * cz j * (∑ p ∈ range (NS + NS), (dd (NS + i) p - dd i p) * Y p) ^ 2 = mr i * mz j * (Ve j i + ↑m ^ 2 * (0.4999 / sm i)) * U j i ^ 2 + … + …
  · rw [mem_range] at hi
    --> hi : i < nr
    simp (disch:=omega) only [sub_mul,sum_sub_distrib,dds,y2,y3];/-> ⊢ … + 0.4983 * mr i * cz j * (X (j + 1) i - U j i) ^ 2 = mr i * mz j * (Ve j i + ↑m ^ 2 * (0.4999 / sm i)) * U j i ^ 2 + 0.4983 * mz j * cr i * (U j (min (i + 1) (nr - 1)) - U j i) ^ 2 + … -/ simp [X,hi]
  --> k : ℕ;  hk : k ∈ range 7
  --> ⊢ 1000000000 * (∑ p ∈ range (NS + NS), (dd (NS + (nr + k)) p - dd (nr + k) p - if p < nr then oo m k j p * (mr p * mz j) else 0) * Y p) ^ 2 = 0
  · rw [mem_range] at hk
    --> hk : k < 7
    have w:∑ p∈range (NS+NS),(if p<nr then oo m k j p*(mr p*mz j) else 0)*Y p=∑ p∈range nr,oo m k j p*(mr p*mz j)*U j p:=by
      rw [show NS+NS=nr+(7+NS) by omega,sum_range_add];simp
      --> ⊢ (∑ x ∈ range nr, if x < nr then oo m k j x * (mr x * mz j) * Y x else 0) = …
      exact sum_congr rfl fun p h=>by rw [mem_range] at h;/-> p : ℕ;  h : p < nr  ⊢ (if p < nr then oo m k j p * (mr p * mz j) * Y p else 0) = oo m k j p * (mr p * mz j) * U j p -/ simp [h,y3]
    simp (disch:=omega) only [sub_mul,sum_sub_distrib,dds,w,y2,y1];/-> ⊢ 1000000000 * (X (j + 1) (nr + k) - X j (nr + k) - ∑ p ∈ range nr, oo m k j p * (mr p * mz j) * U j p) ^ 2 = 0 -/ simp [X,OV,sum_range_succ]
def md : Fin 3→ℝ→ℝ := ![fun _=>(√(2*π))⁻¹,fun p=>(√π)⁻¹*cos p,fun p=>(√π)⁻¹*sin p]
@[fun_prop] lemma mdc (a) : Continuous (md a) := by fin_cases a <;> simp [md] <;> fun_prop
def co (a:Fin 3) (f:ℝ→ℝ) := ∫ p in -π..π,md a p*f p
lemma mdo (a b) : co a (md b)=if a=b then 1 else 0 := by
  have:∫ p in -π..π,cos p*sin p=0:=by simp [mul_comm (cos _),integral_sin_mul_cos₁]
  fin_cases a <;> fin_cases b <;> simp [co,md,mul_mul_mul_comm _ (cos _),mul_mul_mul_comm _ (sin _),←sq,mul_pow,this,integral_sin_mul_cos₁,pi_pos.le] <;> field_simp <;> norm_num
def rem (f:ℝ→ℝ) (p:ℝ) := f p-∑ a,co a f*md a p
lemma pyth {f:ℝ→ℝ} (hf:Continuous f) : ∫ p in -π..π,f p^2=∑ a,co a f^2+∫ p in -π..π,rem f p^2 := by
  have e p:rem f p^2=f p^2-∑ a,2*co a f*(md a p*f p)+∑ a,∑ b,co a f*co b f*(md a p*md b p):=by simp only [rem,Fin.sum_univ_three];ring
  simp only [e];ilin;simp only [←co.eq_1,mdo];simp [Fin.sum_univ_three];/-> ⊢ ∫ (p : ℝ) in -π..π, f p ^ 2 = co 0 f ^ 2 + co 1 f ^ 2 + co 2 f ^ 2 + ((∫ (p : ℝ) in -π..π, f p ^ 2) - (2 * co 0 f * co 0 f + 2 * co 1 f * co 1 f + 2 * co 2 f * co 2 f) + (co 0 f * co 0 f + co 1 f * co 1 f + co 2 f * co 2 f)) -/ ring
lemma wirt {f g:ℝ→ℝ} (d:∀x,HasDerivAt f (g x) x) (hg:Continuous g) (e:f π=f (-π)) : 4*(∫ p in -π..π,f p^2)-4*co 0 f^2-3*co 1 f^2-3*co 2 f^2≤∫ p in -π..π,g p^2 := by
  have hf:=dcont d
  --> hf : Continuous f
  have l:-π<π:=neg_lt_self pi_pos
  have P {f:ℝ→ℝ} (h:Continuous f):=hasSum_sq_fourierCoeffOn l (f:=fun x=>(f x:ℂ)) ((memLp_two_iff_integrable_sq_norm (Continuous.aestronglyMeasurable (by fun_prop))).2 (Continuous.integrableOn_Ioc (by fun_prop)))
  --> P : ∀ {f : ℝ → ℝ}, Continuous f → HasSum (fun i => ‖fourierCoeffOn l (fun x => ↑(f x)) i‖ ^ 2) ((π - -π)⁻¹ • ∫ (x : ℝ) in -π..π, ‖↑(f x)‖ ^ 2)
  have D (n:ℤ) (h:n≠0):‖fourierCoeffOn l (fun x=>(g x:ℂ)) n‖=|(n:ℝ)| * ‖fourierCoeffOn l (fun x=>(f x:ℂ)) n‖:=by
    rw [fourierCoeffOn_of_hasDerivAt l h (fun x _=>(d x).ofReal_comp) (by ci)]
    --> ⊢ … = |↑n| * ‖1 / (-2 * ↑π * Complex.I * ↑n) * ((fourier (-n)) ↑(-π) * (↑(f π) - ↑(f (-π))) - (↑π - ↑(-π)) * fourierCoeffOn l (fun x => ↑(g x)) n)‖
    simp [e,←two_mul];/-> ⊢ … = |↑n| * (|↑n|⁻¹ * (|π|⁻¹ * 2⁻¹) * (2 * |π| * ‖…‖)) -/ field_simp
  have C (n:ℤ):‖fourierCoeffOn l (fun x=>(f x:ℂ)) n‖^2=((∫ p in -π..π,cos (n*p)*f p)^2+(∫ p in -π..π,sin (n*p)*f p)^2)/(2*π)^2:=by
    have k (p:ℝ):fourier (-n) (p:AddCircle (π- -π))•(f p:ℂ)=((cos (n*p)*f p:ℝ):ℂ)+((-(sin (n*p)*f p):ℝ):ℂ)*Complex.I:=by
      rw [fourier_coe_apply,show 2*(π:ℂ)*Complex.I*(-n:ℤ)*p/(π- -π:ℝ)=(-(n*p))*Complex.I by push_cast;rw [sub_neg_eq_add,←two_mul];field_simp,Complex.exp_mul_I];simp;/-> ⊢ (Complex.cos (↑n * ↑p) + -(Complex.sin (↑n * ↑p) * Complex.I)) * ↑(f p) = Complex.cos (↑n * ↑p) * ↑(f p) + -(Complex.sin (↑n * ↑p) * ↑(f p) * Complex.I) -/ ring
    rw [fourierCoeffOn_eq_integral];simp only [k]
    --> ⊢ ‖(1 / (π - -π)) • ∫ (x : ℝ) in -π..π, ↑(cos (↑n * x) * f x) + ↑(-(sin (↑n * x) * f x)) * Complex.I‖ ^ 2 = …
    rw [intervalIntegral.integral_add (by ci) (by ci),intervalIntegral.integral_mul_const,intervalIntegral.integral_ofReal,intervalIntegral.integral_ofReal,norm_smul,mul_pow,Complex.sq_norm,Complex.normSq_add_mul_I];simp [←two_mul,abs_of_pos pi_pos];/-> ⊢ (π⁻¹ * 2⁻¹) ^ 2 * ((∫ (x : ℝ) in -π..π, cos (↑n * x) * f x) ^ 2 + (∫ (x : ℝ) in -π..π, sin (↑n * x) * f x) ^ 2) = ((∫ (x : ℝ) in -π..π, cos (↑n * x) * f x) ^ 2 + (∫ (x : ℝ) in -π..π, sin (↑n * x) * f x) ^ 2) / (2 * π) ^ 2 -/ ring
  have K:=sum_le_hasSum {0,1,-1} (fun n hn=>by
    --> n : ℤ;  hn : n ∉ {0, 1, -1}
    --> ⊢ 0 ≤ ‖fourierCoeffOn l (fun x => ↑(g x)) n‖ ^ 2 - 4 * ‖fourierCoeffOn l (fun x => ↑(f x)) n‖ ^ 2
    simp at hn
    --> hn : ¬n = 0 ∧ ¬n = 1 ∧ ¬n = -1
    have:(2:ℝ)≤|(n:ℝ)|:=by exact_mod_cast (show 2≤|n| by rw [le_abs];/-> ⊢ 2 ≤ n ∨ 2 ≤ -n -/ omega)
    rw [D n hn.1,mul_pow,sub_nonneg];gcongr;nlinarith) ((P hg).sub ((P hf).mul_left 4))
  --> K : ∑ i ∈ {0, 1, -1}, (‖fourierCoeffOn l (fun x => ↑(g x)) i‖ ^ 2 - 4 * ‖fourierCoeffOn l (fun x => ↑(f x)) i‖ ^ 2) ≤ ((π - -π)⁻¹ • ∫ (x : ℝ) in -π..π, ‖↑(g x)‖ ^ 2) - 4 * (π - -π)⁻¹ • ∫ (x : ℝ) in -π..π, ‖↑(f x)‖ ^ 2
  rw [sum_insert (by decide),sum_pair (by decide),D 1 (by decide),D (-1) (by decide)] at K
  --> K : ‖fourierCoeffOn l (fun x => ↑(g x)) 0‖ ^ 2 - 4 * ‖fourierCoeffOn l (fun x => ↑(f x)) 0‖ ^ 2 + ((|↑1| * ‖fourierCoeffOn l (fun x => ↑(f x)) 1‖) ^ 2 - 4 * ‖fourierCoeffOn l (fun x => ↑(f x)) 1‖ ^ 2 + ((|↑(-1)| * ‖fourierCoeffOn l (fun x => ↑(f x)) (-1)‖) ^ 2 - 4 * ‖fourierCoeffOn l (fun x => ↑(f x)) (-1)‖ ^ 2)) ≤ …
  have z:=sq_nonneg ‖fourierCoeffOn l (fun x=>(g x:ℂ)) 0‖
  --> z : 0 ≤ ‖fourierCoeffOn l (fun x => ↑(g x)) 0‖ ^ 2
  replace K:=le_trans (add_le_add (sub_le_sub_right z _) le_rfl) K
  --> K : 0 - 4 * ‖fourierCoeffOn l (fun x => ↑(f x)) 0‖ ^ 2 + ((|↑1| * ‖fourierCoeffOn l (fun x => ↑(f x)) 1‖) ^ 2 - 4 * ‖fourierCoeffOn l (fun x => ↑(f x)) 1‖ ^ 2 + ((|↑(-1)| * ‖fourierCoeffOn l (fun x => ↑(f x)) (-1)‖) ^ 2 - 4 * ‖fourierCoeffOn l (fun x => ↑(f x)) (-1)‖ ^ 2)) ≤ ((π - -π)⁻¹ • ∫ (x : ℝ) in -π..π, ‖↑(g x)‖ ^ 2) - 4 * (π - -π)⁻¹ • ∫ (x : ℝ) in -π..π, ‖↑(f x)‖ ^ 2
  simp [C,←two_mul] at K
  --> K : 2 * (((∫ (p : ℝ) in -π..π, cos p * f p) ^ 2 + (∫ (p : ℝ) in -π..π, sin p * f p) ^ 2) / (2 * π) ^ 2 - 4 * (((∫ (p : ℝ) in -π..π, cos p * f p) ^ 2 + (∫ (p : ℝ) in -π..π, sin p * f p) ^ 2) / (2 * π) ^ 2)) ≤ 4 * ((∫ (p : ℝ) in -π..π, f p) ^ 2 / (2 * π) ^ 2) + ((π⁻¹ * 2⁻¹ * ∫ (x : ℝ) in -π..π, g x ^ 2) - 4 * (π⁻¹ * 2⁻¹ * ∫ (x : ℝ) in -π..π, f x ^ 2))
  simp [co,md,mul_assoc,mul_pow,pi_pos.le];field_simp at K ⊢;/-> K : 2 * … * (1 - 4) ≤ 4 * (∫ (p : ℝ) in -π..π, f p) ^ 2 + 2 * π * ((∫ (x : ℝ) in -π..π, g x ^ 2) - 4 * ∫ (x : ℝ) in -π..π, f x ^ 2)  ⊢ 2 * π * 4 * ∫ (x : ℝ) in -π..π, f x ^ 2 ≤ 2 * ((π * ∫ (x : ℝ) in -π..π, g x ^ 2) + (∫ (p : ℝ) in -π..π, sin p * f p) ^ 2 * 3 + (∫ (p : ℝ) in -π..π, cos p * f p) ^ 2 * 3) + 4 * (∫ (p : ℝ) in -π..π, f p) ^ 2 -/ linarith
def Good (Q:(ℕ→ℕ→ℝ)→ℝ) := Continuous Q ∧ ∀U:ℕ→ℕ→ℝ→ℝ,(∀j i,Continuous (U j i))→∫ p in -π..π,Q (fun j i=>U j i p)=∑ a,Q (fun j i=>co a (U j i))+∫ p in -π..π,Q (fun j i=>rem (U j i) p)
@[fun_prop] lemma remc {f} (h:Continuous f) : Continuous (rem f) := by unfold rem;fun_prop
lemma Good.add {P Q} (p:Good P) (q:Good Q) : Good fun U=>P U+Q U := ⟨p.1.add q.1,fun U h=>by have:=p.1;have:=q.1;ilin;rw [p.2 U h,q.2 U h,sum_add_distrib];/-> this✝ : Continuous P;  this : Continuous Q  ⊢ ((∑ a, P fun j i => co a (U j i)) + ∫ (p : ℝ) in -π..π, P fun j i => rem (U j i) p) + ((∑ a, Q fun j i => co a (U j i)) + ∫ (p : ℝ) in -π..π, Q fun j i => rem (U j i) p) = ((∑ x, P fun j i => co x (U j i)) + ∑ x, Q fun j i => co x (U j i)) + ((∫ (x : ℝ) in -π..π, P fun j i => rem (U j i) x) + ∫ (x : ℝ) in -π..π, Q fun j i => rem (U j i) x) -/ ring⟩
lemma Good.mul {P} (p:Good P) (c:ℝ) : Good fun U=>c*P U := ⟨continuous_const.mul p.1,fun U h=>by ilin;/-> ⊢ (c * ∫ (x : ℝ) in -π..π, P fun j i => U j i x) = (∑ x, c * P fun j i => co x (U j i)) + c * ∫ (x : ℝ) in -π..π, P fun j i => rem (U j i) x -/ rw [p.2 U h,mul_add,mul_sum]⟩
lemma Good.sum {P:ℕ→_} (n) (p:∀i,Good (P i)) : Good fun U=>∑ i∈range n,P i U := by
  induction n with
  --> ⊢ Good fun U => ∑ i ∈ range 0, P i U
  | zero => simp [Good,continuous_const]
  --> h : Good fun U => ∑ i ∈ range n, P i U  ⊢ Good fun U => ∑ i ∈ range (n + 1), P i U
  | succ n h => simp only [sum_range_succ];/-> ⊢ Good fun U => ∑ i ∈ range n, P i U + P n U -/ exact h.add (p n)
lemma goodQ (m) : Good (QQ m) := by
  have A j i:Good fun U=>U j i^2:=⟨by fun_prop,fun U h=>pyth (h j i)⟩
  have B j i k l:Good fun U=>(U j i-U k l)^2:=⟨by fun_prop,fun U h=>by
    --> j i k l : ℕ;  U : ℕ → ℕ → ℝ → ℝ;  h : ∀ (j i : ℕ), Continuous (U j i)
    --> ⊢ (∫ (p : ℝ) in -π..π, (fun U => (U j i - U k l) ^ 2) fun j i => U j i p) = (∑ a, (fun U => (U j i - U k l) ^ 2) fun j i => co a (U j i)) + ∫ (p : ℝ) in -π..π, (fun U => (U j i - U k l) ^ 2) fun j i => rem (U j i) p
    have e a:co a (fun p=>U j i p-U k l p)=co a (U j i)-co a (U k l):=by simp only [co,mul_sub];/-> ⊢ ∫ (p : ℝ) in -π..π, md a p * U j i p - md a p * U k l p = (∫ (p : ℝ) in -π..π, md a p * U j i p) - ∫ (p : ℝ) in -π..π, md a p * U k l p -/ ilin
    rw [pyth (by fun_prop)];simp only [rem,e,sub_mul,sum_sub_distrib];congr 2;ext p;/-> p : ℝ  ⊢ (U j i p - U k l p - (∑ x, co x (U j i) * md x p - ∑ x, co x (U k l) * md x p)) ^ 2 = (U j i p - ∑ a, co a (U j i) * md a p - (U k l p - ∑ a, co a (U k l) * md a p)) ^ 2 -/ ring⟩
  exact .sum _ fun j=>.sum _ fun i=>(((A _ _).mul _).add ((B _ _ _ _).mul _)).add ((B _ _ _ _).mul _)
def mo : Fin 3→ℕ := ![0,1,1]
def AG (U:ℕ→ℕ→ℝ) := ∑ j∈range nz,∑ i∈range nr,mr i*mz j*(0.4999/sm i)*U j i^2
lemma angular (F:Lo.Facts) {U W:ℕ→ℕ→ℝ→ℝ} (d:∀j i p,HasDerivAt (U j i) (W j i p) p) (hW:∀j i,Continuous (W j i)) (e:∀j i,U j i π=U j i (-π)) : 0≤(∫ p in -π..π,QQ 0 (fun j i=>U j i p)+AG (fun j i=>W j i p))+∑ a,∑ k∈range 7,OV (mo a) k nz (fun j i=>co a (U j i))^2 := by
  have hU j i:=dcont (d j i)
  --> hU : ∀ (j i : ℕ), Continuous (U j i)
  have S m U:QQ m U=QQ 0 U+(m:ℝ)^2*AG U:=by
    simp only [QQ,AG,mul_sum,←sum_add_distrib];exact sum_congr rfl fun _ _=>sum_congr rfl fun _ _=>by push_cast;/-> x✝² : x✝³ ∈ range nz;  x✝ : x✝¹ ∈ range nr  ⊢ (long) -/ ring
  have A:=(goodQ 2).2 U hU
  --> A : (∫ (p : ℝ) in -π..π, QQ 2 fun j i => U j i p) = (∑ a, QQ 2 fun j i => co a (U j i)) + ∫ (p : ℝ) in -π..π, QQ 2 fun j i => rem (U j i) p
  have B:0≤∫ p in -π..π,QQ 2 (fun j i=>rem (U j i) p):=intervalIntegral.integral_nonneg (neg_le_self pi_pos.le) fun p _=>by
    --> p : ℝ;  x✝ : p ∈ Set.Icc (-π) π  ⊢ 0 ≤ QQ 2 fun j i => rem (U j i) p
    have:=disc F 2 (by omega) fun j i=>rem (U j i) p
    --> this : 0 ≤ (QQ 2 fun j i => rem (U j i) p) + ∑ k ∈ range 7, (OV 2 k nz fun j i => rem (U j i) p) ^ 2
    rwa [sum_eq_zero,add_zero] at this
    --> ⊢ ∀ x ∈ range 7, (OV 2 x nz fun j i => rem (U j i) p) ^ 2 = 0
    intro k hk;rw [sq_eq_zero_iff];/-> k : ℕ;  hk : k ∈ range 7  ⊢ (OV 2 k nz fun j i => rem (U j i) p) = 0 -/ exact sum_eq_zero fun j hj=>sum_eq_zero fun i hi=>by simp [F.2.2.2.2.2.2.2.2.1 k (mem_range.1 hk) j (mem_range.1 hj) i (mem_range.1 hi)]
  have C:4*(∫ p in -π..π,AG fun j i=>U j i p)-4*AG (fun j i=>co 0 (U j i))-3*AG (fun j i=>co 1 (U j i))-3*AG (fun j i=>co 2 (U j i))≤∫ p in -π..π,AG fun j i=>W j i p:=by
    unfold AG;ilin;simp only [mul_sum,←sum_sub_distrib];refine sum_le_sum fun j hj=>sum_le_sum fun i hi=>?_
    --> j : ℕ;  hj : j ∈ range nz;  i : ℕ;  hi : i ∈ range nr
    --> ⊢ 4 * (mr i * mz j * (0.4999 / sm i) * ∫ (x : ℝ) in -π..π, U j i x ^ 2) - 4 * (mr i * mz j * (0.4999 / sm i) * co 0 (U j i) ^ 2) - 3 * (mr i * mz j * (0.4999 / sm i) * co 1 (U j i) ^ 2) - 3 * (mr i * mz j * (0.4999 / sm i) * co 2 (U j i) ^ 2) ≤ mr i * mz j * (0.4999 / sm i) * ∫ (x : ℝ) in -π..π, W j i x ^ 2
    have k:=F.1 i (mem_range.1 hi)
    --> k : 0 ≤ rr i ∧ rr i < rr (i + 1)
    have:0< mr i:=Cel.m ⟨k.2,.inr ⟨rfl,k.1⟩⟩
    have:0< mz j:=Cel.m ⟨F.2.1 j (mem_range.1 hj),.inl rfl⟩
    linear_combination mul_le_mul_of_nonneg_left (wirt (d j i) (hW j i) (e j i)) (show 0≤ mr i*mz j*(0.4999/sm i) by unfold sm;/-> ⊢ 0 ≤ mr i * mz j * (0.4999 / ((rr i ^ 2 + rr (i + 1) ^ 2) / 2)) -/ positivity)
  have a:=disc F 0 (by omega) fun j i=>co 0 (U j i)
  --> a : 0 ≤ (QQ 0 fun j i => co 0 (U j i)) + ∑ k ∈ range 7, (OV 0 k nz fun j i => co 0 (U j i)) ^ 2
  have b:=disc F 1 (by omega) fun j i=>co 1 (U j i)
  --> b : 0 ≤ (QQ 1 fun j i => co 1 (U j i)) + ∑ k ∈ range 7, (OV 1 k nz fun j i => co 1 (U j i)) ^ 2
  have c:=disc F 1 (by omega) fun j i=>co 2 (U j i)
  --> c : 0 ≤ (QQ 1 fun j i => co 2 (U j i)) + ∑ k ∈ range 7, (OV 1 k nz fun j i => co 2 (U j i)) ^ 2
  have:=(goodQ 0).1
  --> this : Continuous (QQ 0)
  have:Continuous AG:=by unfold AG;/-> ⊢ Continuous fun U => ∑ j ∈ range nz, ∑ i ∈ range nr, mr i * mz j * (0.4999 / sm i) * U j i ^ 2 -/ fun_prop
  generalize (∫ p in -π..π,QQ 2 (fun j i=>rem (U j i) p))=R at *
  --> R : ℝ;  A : (∫ (p : ℝ) in -π..π, QQ 2 fun j i => U j i p) = (∑ a, QQ 2 fun j i => co a (U j i)) + R
  --> B : 0 ≤ R
  simp only [S 2,S 1,Fin.sum_univ_three] at A b c ⊢;ilin at A ⊢
  --> b : 0 ≤ ((QQ 0 fun j i => co 1 (U j i)) + ↑1 ^ 2 * AG fun j i => co 1 (U j i)) + …
  --> c : 0 ≤ ((QQ 0 fun j i => co 2 (U j i)) + ↑1 ^ 2 * AG fun j i => co 2 (U j i)) + …
  --> A : ((∫ (x : ℝ) in -π..π, QQ 0 fun j i => U j i x) + ↑2 ^ 2 * ∫ (x : ℝ) in -π..π, AG fun j i => U j i x) = ((QQ 0 fun j i => co 0 (U j i)) + ↑2 ^ 2 * AG fun j i => co 0 (U j i)) + ((QQ 0 fun j i => co 1 (U j i)) + ↑2 ^ 2 * AG fun j i => co 1 (U j i)) + ((QQ 0 fun j i => co 2 (U j i)) + ↑2 ^ 2 * AG fun j i => co 2 (U j i)) + R
  --> ⊢ 0 ≤ ((∫ (x : ℝ) in -π..π, QQ 0 fun j i => U j i x) + ∫ (x : ℝ) in -π..π, AG fun j i => W j i x) + (∑ k ∈ range 7, (OV (mo 0) k nz fun j i => co 0 (U j i)) ^ 2 + ∑ k ∈ range 7, (OV (mo 1) k nz fun j i => co 1 (U j i)) ^ 2 + ∑ k ∈ range 7, (OV (mo 2) k nz fun j i => co 2 (U j i)) ^ 2)
  simp only [mo,Matrix.cons_val];push_cast at A b c;linarith
end
end

-- Module Lower
section
open QM Numerics Finset Real
noncomputable section
def Tot (f:ℝ→ℝ→ℝ) := ∑ j∈range nz,∑ i∈range nr,mr i*mz j*Av j i f
lemma plane (F:Lo.Facts) (p) {u v w:ℝ→ℝ→ℝ} (t:ℝ→ℝ→ℝ) (dv:∀r z,HasDerivAt (u · z) (v r z) r) (dw:∀r z,HasDerivAt (u r) (w r z) z) (hu:Continuous fun p:ℝ×ℝ=>u p.1 p.2) (hv:Continuous fun p:ℝ×ℝ=>v p.1 p.2) (hw:Continuous fun p:ℝ×ℝ=>w p.1 p.2) (ht:Continuous fun p:ℝ×ℝ=>t p.1 p.2) (wall:∀r z,2.2<r→u r z=0) : QQ 0 (fun j i=>Av j i u)+AG (fun j i=>Av j i fun r z=>r*t r z)≤Tot fun r z=>0.4999*(v r z^2+w r z^2+t r z^2)+VV (cyl p r z)*u r z^2 := by
  have A:∑ j∈range nz,∑ i∈range nr,mz j*(cr i*(Av j (min (i+1) (nr-1)) u-Av j i u)^2)≤Tot fun r z=>v r z^2:=by
    refine sum_le_sum fun j hj=>?_
    --> j : ℕ;  hj : j ∈ range nz  ⊢ … ≤ ∑ i ∈ range nr, mr i * mz j * Av j i fun r z => v r z ^ 2
    have Z:=cZ F hj
    --> Z : Cel 0 (zz j) (zz (j + 1))
    simp only [mul_comm (mr _) (mz _),mul_assoc,←mul_sum];refine mul_le_mul_of_nonneg_left ?_ Z.m.le
    --> ⊢ ∑ i ∈ range nr, cr i * … ≤ ∑ i ∈ range nr, mr i * Av j i fun r z => v r z ^ 2
    have:=chain (r:=rr) (fun i h=>cR F (mem_range.2 h)) (fun r=>Jder (t:=0) (a:=zz j) (b:=zz (j+1)) (F:=u) dv r) (by fun_prop)
    simp only [sub_self,zero_add,one_mul] at this
    exact this.trans (sum_le_sum fun i hi=>mul_le_mul_of_nonneg_left ((cR F hi).mono _ _ (fun r _=>Z.jen (f:=v r) (by fun_prop))) (cR F hi).m.le)
  have B:∑ j∈range nz,∑ i∈range nr,mr i*(cz j*(Av (min (j+1) (nz-1)) i u-Av j i u)^2)≤Tot fun r z=>w r z^2:=by
    simp only [Tot,sum_comm (s:=range nz)];refine sum_le_sum fun i hi=>?_
    --> i : ℕ;  hi : i ∈ range nr
    --> ⊢ ∑ x ∈ range nz, mr i * (cz x * (Av (min (x + 1) (nz - 1)) i u - Av x i u) ^ 2) ≤ ∑ x ∈ range nz, mr i * mz x * Av x i fun r z => w r z ^ 2
    have R:=cR F hi
    --> R : Cel 1 (rr i) (rr (i + 1))
    simp only [mul_assoc,←mul_sum];refine mul_le_mul_of_nonneg_left ?_ R.m.le
    --> ⊢ ∑ i_1 ∈ range nz, cz i_1 * (Av (min (i_1 + 1) (nz - 1)) i u - Av i_1 i u) ^ 2 ≤ ∑ i_1 ∈ range nz, mz i_1 * Av i_1 i fun r z => w r z ^ 2
    have:=R.mono _ _ (fun r _=>chain (r:=zz) (fun j h=>cZ F (mem_range.2 h)) (dw r) (by fun_prop))
    --> this : (J 1 (rr i) (rr (i + 1)) fun r => ∑ i ∈ range nz, 2 * (1 - 0 + 0 * zz (i + 1)) ^ 2 / (mas 0 (zz i) (zz (i + 1)) + mas 0 (zz (min (i + 1) (nz - 1))) (zz (min (i + 1) (nz - 1) + 1))) * (J 0 (zz (min (i + 1) (nz - 1))) (zz (min (i + 1) (nz - 1) + 1)) (u r) - J 0 (zz i) (zz (i + 1)) (u r)) ^ 2) ≤ J 1 (rr i) (rr (i + 1)) fun r => ∑ i ∈ range nz, mas 0 (zz i) (zz (i + 1)) * J 0 (zz i) (zz (i + 1)) fun x => w r x ^ 2
    rw [Jsum (by intros;fun_prop),Jsum (by intros;fun_prop)] at this
    simp only [Jmul,sub_zero,zero_mul,add_zero,one_pow,mul_one] at this
    --> this : (∑ x ∈ range nz, 2 / (mas 0 (zz x) (zz (x + 1)) + mas 0 (zz (min (x + 1) (nz - 1))) (zz (min (x + 1) (nz - 1) + 1))) * J 1 (rr i) (rr (i + 1)) fun x_1 => (J 0 (zz (min (x + 1) (nz - 1))) (zz (min (x + 1) (nz - 1) + 1)) (u x_1) - J 0 (zz x) (zz (x + 1)) (u x_1)) ^ 2) ≤ ∑ x ∈ range nz, mas 0 (zz x) (zz (x + 1)) * J 1 (rr i) (rr (i + 1)) fun x_1 => J 0 (zz x) (zz (x + 1)) fun x => w x_1 x ^ 2
    refine le_trans (sum_le_sum fun j hj=>?_) this
    --> j : ℕ;  hj : j ∈ range nz
    --> ⊢ cz j * (Av (min (j + 1) (nz - 1)) i u - Av j i u) ^ 2 ≤ 2 / (mas 0 (zz j) (zz (j + 1)) + mas 0 (zz (min (j + 1) (nz - 1))) (zz (min (j + 1) (nz - 1) + 1))) * J 1 (rr i) (rr (i + 1)) fun x => (J 0 (zz (min (j + 1) (nz - 1))) (zz (min (j + 1) (nz - 1) + 1)) (u x) - J 0 (zz j) (zz (j + 1)) (u x)) ^ 2
    refine mul_le_mul_of_nonneg_left ?_ (div_pos two_pos (add_pos (cZ F hj).m (cZ F (by simp only [mem_range] at hj ⊢;omega)).m)).le
    --> ⊢ (Av (min (j + 1) (nz - 1)) i u - Av j i u) ^ 2 ≤ J 1 (rr i) (rr (i + 1)) fun x => (J 0 (zz (min (j + 1) (nz - 1))) (zz (min (j + 1) (nz - 1) + 1)) (u x) - J 0 (zz j) (zz (j + 1)) (u x)) ^ 2
    unfold Av;rw [←Jsub (by fun_prop) (by fun_prop)];/-> ⊢ (J 1 (rr i) (rr (i + 1)) fun x => (J 0 (zz (min (j + 1) (nz - 1))) (zz (min (j + 1) (nz - 1) + 1)) fun z => u x z) - J 0 (zz j) (zz (j + 1)) fun z => u x z) ^ 2 ≤ … -/ exact R.jen (by fun_prop)
  suffices K:∀j∈range nz,∀i∈range nr,Av j i (fun r z=>r*t r z)^2/sm i≤Av j i fun r z=>t r z^2 by
    --> K : ∀ j ∈ range nz, ∀ i ∈ range nr, (Av j i fun r z => r * t r z) ^ 2 / sm i ≤ Av j i fun r z => t r z ^ 2
    have C:=sum_le_sum fun j hj=>sum_le_sum fun i hi=>mul_le_mul_of_nonneg_left (add_le_add (cell_le F hj hi p hu hv hw dv dw wall) (mul_le_mul_of_nonneg_left (K j hj i hi) (show (0:ℝ)≤0.4999 by norm_num))) (show 0≤ mr i*mz j from (mul_pos (cR F hi).m (cZ F hj).m).le)
    --> C : ∑ i ∈ range nz, ∑ i_1 ∈ range nr, mr i_1 * mz i * (Ve i i_1 * Av i i_1 u ^ 2 + 0.4999 * ((Av i i_1 fun r z => r * t r z) ^ 2 / sm i_1)) ≤ ∑ i ∈ range nz, ∑ i_1 ∈ range nr, mr i_1 * mz i * ((Av i i_1 fun r z => VV (cyl p r z) * u r z ^ 2) + 16e-4 * ((Av i i_1 fun r z => v r z ^ 2) + Av i i_1 fun r z => w r z ^ 2) + 0.4999 * Av i i_1 fun r z => t r z ^ 2)
    have D:=add_le_add C (mul_le_mul_of_nonneg_left (add_le_add A B) (show (0:ℝ)≤0.4983 by norm_num))
    rw [←sub_nonneg] at D ⊢;refine D.trans_eq ?_
    simp only [Tot,QQ,AG,←sum_add_distrib,mul_sum,←sum_sub_distrib];refine sum_congr rfl fun _ _=>sum_congr rfl fun _ _=>?_
    --> x✝³ : ℕ;  x✝² : x✝³ ∈ range nz;  x✝¹ : ℕ;  x✝ : x✝¹ ∈ range nr  ⊢ (long)
    unfold Av;jlin;push_cast;ring
  intro j hj i hi
  --> j : ℕ;  hj : j ∈ range nz;  i : ℕ;  hi : i ∈ range nr
  have R:=cR F hi;have Z:=cZ F hj
  --> R : Cel 1 (rr i) (rr (i + 1));  Z : Cel 0 (zz j) (zz (j + 1))
  have s:0< sm i:=by have:=R.a0.trans_lt R.lt;unfold sm;/-> this : 0 < rr (i + 1)  ⊢ 0 < (rr i ^ 2 + rr (i + 1) ^ 2) / 2 -/ positivity
  have K (y:ℝ):2*y*Av j i (fun r z=>r*t r z)-y^2*sm i≤Av j i fun r z=>t r z^2:=by
    refine le_trans (le_of_eq ?_) (mono2 R Z (fun r z=>2*y*(r*t r z)-y^2*r^2) (fun r z=>t r z^2) fun r _ z _=>by linarith [sq_nonneg (t r z-y*r)])
    --> ⊢ … = J 1 (rr i) (rr (i + 1)) fun r => J 0 (zz j) (zz (j + 1)) fun z => 2 * y * (r * t r z) - y ^ 2 * r ^ 2
    unfold Av;jlin;/-> ⊢ (2 * y * J 1 (rr i) (rr (i + 1)) fun r => r * J 0 (zz j) (zz (j + 1)) (t r)) - y ^ 2 * sm i = (2 * y * J 1 (rr i) (rr (i + 1)) fun r => r * J 0 (zz j) (zz (j + 1)) (t r)) - y ^ 2 * J 1 (rr i) (rr (i + 1)) fun x => J 0 (zz j) (zz (j + 1)) fun x_1 => x ^ 2 -/ simp only [Z.c,R.r2,sm]
  refine le_trans (le_of_eq ?_) (K (Av j i (fun r z=>r*t r z)/sm i));field_simp;/-> ⊢ (Av j i fun r z => r * t r z) ^ 2 = (Av j i fun r z => r * t r z) ^ 2 * (2 - 1) -/ ring
def CL (j i:ℕ) := ann (rr i) (rr (i+1)) (Set.Ioc (zz j) (zz (j+1)))
lemma CLm (j i) : MeasurableSet (CL j i) := annm measurableSet_Ioc
lemma uniq {r:ℕ→ℝ} {n i k x} (h:∀i<n,r i<r (i+1)) (hi:i∈range n) (hk:k∈range n) (a:x∈Set.Ioc (r i) (r (i+1))) (b:x∈Set.Ioc (r k) (r (k+1))) : i=k := by
  have m (i k:ℕ) (l:i≤k):k≤n→ r i≤ r k:=by
    induction k,l using Nat.le_induction with
    --> ⊢ i ≤ n → r i ≤ r i
    | base => simp
    --> hk : k✝¹ ∈ range n;  b : x ∈ Set.Ioc (r k✝¹) (r (k✝¹ + 1));  ih : k ≤ n → r i ≤ r k
    --> ⊢ k + 1 ≤ n → r i ≤ r (k + 1)
    | succ k _ ih => exact fun l=>(ih (by omega)).trans (h k l).le
  rcases lt_trichotomy i k with l|l|l
  --> l : i < k
  · linarith [m (i+1) k l (mem_range.1 hk).le,a.2,b.1]
  --> l : i = k
  · exact l
  --> l : k < i
  · linarith [m (k+1) i l (mem_range.1 hi).le,a.1,b.2]
lemma exi {r:ℕ→ℝ} {x} (a:r 0<x) (n) (b:x≤ r n) : ∃i∈range n,x∈Set.Ioc (r i) (r (i+1)) := by
  induction n with
  --> b : x ≤ r 0  ⊢ ∃ i ∈ range 0, x ∈ Set.Ioc (r i) (r (i + 1))
  | zero => linarith
  | succ n ih =>
    --> ih : x ≤ r n → ∃ i ∈ range n, x ∈ Set.Ioc (r i) (r (i + 1));  b : x ≤ r (n + 1)
    --> ⊢ ∃ i ∈ range (n + 1), x ∈ Set.Ioc (r i) (r (i + 1))
    rcases le_or_gt x (r n) with h|h
    --> h : x ≤ r n
    · obtain ⟨i,k,l⟩:=ih h;/-> i : ℕ;  k : i ∈ range n;  l : x ∈ Set.Ioc (r i) (r (i + 1)) -/ exact ⟨i,range_mono n.le_succ k,l⟩
    --> h : r n < x
    · exact ⟨n,by simp,h,b⟩
def glue (f:ℕ→ℕ→Space→ℝ) (x:Space) := ∑ j∈range nz,∑ i∈range nr,(CL j i).indicator (f j i) x
lemma glue_eq (F:Lo.Facts) {j i x} (hj:j∈range nz) (hi:i∈range nr) (h:x∈CL j i) (f) : glue f x=f j i x := by
  rw [glue,sum_eq_single_of_mem j hj,sum_eq_single_of_mem i hi,Set.indicator_of_mem h]
  --> ⊢ ∀ b ∈ range nr, b ≠ i → (CL j b).indicator (f j b) x = 0
  · exact fun k hk n=>Set.indicator_of_notMem (fun g=>n (uniq (fun i h=>(F.1 i h).2) hk hi g.1 h.1)) _
  --> ⊢ ∀ b ∈ range nz, b ≠ j → ∑ i ∈ range nr, (CL b i).indicator (f b i) x = 0
  · exact fun k hk n=>sum_eq_zero fun _ _=>Set.indicator_of_notMem (fun g=>n (uniq F.2.1 hk hj g.2 h.2)) _
lemma glue_int (F:Lo.Facts) {f:ℕ→ℕ→Space→ℝ} (h:∀j i,Integrable (f j i)) (g:ℕ→ℕ→ℝ→ℝ→ℝ→ℝ) (hg:∀j i,Continuous fun p:ℝ×ℝ×ℝ=>g j i p.1 p.2.1 p.2.2) (e:∀j∈range nz,∀i∈range nr,∀p r z,0<r→cyl p r z∈CL j i→f j i (cyl p r z)=g j i p r z) : ∫ x,glue f x=∑ j∈range nz,∑ i∈range nr,mr i*mz j*∫ p in -π..π,Av j i (g j i p) := by
  have I j i:=(h j i).indicator (CLm j i)
  --> I : ∀ (j i : ℕ), Integrable ((CL j i).indicator (f j i)) volume
  unfold glue;rw [integral_finsetSum _ fun j _=>integrable_finsetSum _ fun i _=>I j i];refine sum_congr rfl fun j hj=>?_
  --> j : ℕ;  hj : j ∈ range nz  ⊢ ∫ (a : Space), ∑ i ∈ range nr, (CL j i).indicator (f j i) a ∂volume = …
  rw [integral_finsetSum _ fun i _=>I j i];refine sum_congr rfl fun i hi=>?_
  --> i : ℕ;  hi : i ∈ range nr
  --> ⊢ ∫ (a : Space), (CL j i).indicator (f j i) a ∂volume = mr i * mz j * ∫ (p : ℝ) in -π..π, Av j i (g j i p)
  have R:=cR F hi;have Z:=cZ F hj
  --> R : Cel 1 (rr i) (rr (i + 1));  Z : Cel 0 (zz j) (zz (j + 1))
  rw [integral_indicator (CLm j i),CL,cylint R.a0 R.lt.le measurableSet_Ioc (h j i) (fun p r=>mz j*J 0 (zz j) (zz (j+1)) (g j i p r)) (continuous_const.mul (Jcont _ _ _ ((hg j i).comp (f:=fun q:(ℝ×ℝ)×ℝ=>(q.1.1,q.1.2,q.2)) (by fun_prop))))]
  --> ⊢ ∫ (p : ℝ) in -π..π, ∫ (r : ℝ) in rr i..rr (i + 1), r * (mz j * J 0 (zz j) (zz (j + 1)) (g j i p r)) = …
  · rw [←intervalIntegral.integral_const_mul];congr 1;ext p;rw [Av,mul_assoc,←Jmul,mr,R.mul];/-> p : ℝ  ⊢ … = ∫ (x : ℝ) in rr i..rr (i + 1), (1 - 1 + 1 * x) * (mz j * J 0 (zz j) (zz (j + 1)) fun z => g j i p x z) -/ simp
  --> ⊢ ∀ (p r : ℝ), r ∈ Set.Ioc (rr i) (rr (i + 1)) → ∫ (z : ℝ) in Set.Ioc (zz j) (zz (j + 1)), f j i (cyl p r z) = mz j * J 0 (zz j) (zz (j + 1)) (g j i p r)
  · intro p r hr
    --> p r : ℝ;  hr : r ∈ Set.Ioc (rr i) (rr (i + 1))
    have r0:=R.a0.trans_lt hr.1
    --> r0 : 0 < r
    rw [mz,Z.mul,intervalIntegral.integral_of_le Z.lt.le]
    --> ⊢ … = ∫ (x : ℝ) in Set.Ioc (zz j) (zz (j + 1)), (1 - 0 + 0 * x) * g j i p r x ∂volume
    refine setIntegral_congr_fun measurableSet_Ioc fun z hz=>?_
    --> z : ℝ;  hz : z ∈ Set.Ioc (zz j) (zz (j + 1))  ⊢ f j i (cyl p r z) = (1 - 0 + 0 * z) * g j i p r z
    simpa using e j hj i hi p r z r0 ⟨by simpa [sqrt_sq r0.le] using hr,by simpa using hz⟩
def mdS (a:Fin 3) (x:Space) := md a (Complex.arg (x 0+x 1*Complex.I))
lemma mdS_eq (a p z) {r} (h:0<r) : mdS a (cyl p r z)=md a p := by
  have e:((Complex.arg (cyl p r z 0+cyl p r z 1*Complex.I):ℝ):Real.Angle)=p:=by
    rw [←Complex.arg_mul_cos_add_sin_mul_I_coe_angle h p];/-> ⊢ … = ↑(↑r * (↑(↑p).cos + ↑(↑p).sin * Complex.I)).arg -/ simp [mul_add,mul_assoc]
  have c:=congrArg Real.Angle.cos e;have s:=congrArg Real.Angle.sin e
  --> c : (↑(↑((cyl p r z).ofLp 0) + ↑((cyl p r z).ofLp 1) * Complex.I).arg).cos = (↑p).cos
  --> s : (↑(↑((cyl p r z).ofLp 0) + ↑((cyl p r z).ofLp 1) * Complex.I).arg).sin = (↑p).sin
  simp only [Real.Angle.cos_coe,Real.Angle.sin_coe] at c s
  --> c : cos (↑((cyl p r z).ofLp 0) + ↑((cyl p r z).ofLp 1) * Complex.I).arg = cos p
  --> s : sin (↑((cyl p r z).ofLp 0) + ↑((cyl p r z).ofLp 1) * Complex.I).arg = sin p
  unfold mdS;generalize Complex.arg _=q at *;/-> q : ℝ;  e : ↑q = ↑p;  c : cos q = cos p;  s : sin q = sin p  ⊢ md a q = md a p -/ fin_cases a <;> simp [md,c,s]
def orb (a:Fin 3) (k:ℕ) := glue fun j i x=>oo (mo a) k j i*mdS a x
@[fun_prop] lemma mdSs (a) : Slow (mdS a) := by
  obtain ⟨C,h⟩:=(isCompact_Icc (a:=-π) (b:=π)).exists_bound_of_continuousOn (mdc a).continuousOn
  --> C : ℝ;  h : ∀ x ∈ Set.Icc (-π) π, ‖md a x‖ ≤ C
  exact .of_bounded ((mdc a).measurable.comp (Complex.measurable_arg.comp (by fun_prop))) C fun x=>h _ (Set.Ioc_subset_Icc_self (Complex.arg_mem_Ioc _))
lemma orbR (a k) : Rapid (orb a k) := by
  unfold orb glue;refine Rapid.sum (E:=Space) (range nz) fun j _=>Rapid.sum (E:=Space) (range nr) fun i _=>?_
  --> j : ℕ;  x✝¹ : j ∈ range nz;  i : ℕ;  x✝ : i ∈ range nr
  --> ⊢ Rapid ((CL j i).indicator ((fun j i x => oo (mo a) k j i * mdS a x) j i))
  have R:Rapid ((CL j i).indicator fun _=>(1:ℝ)):=by
    refine Rapid.mono (g:=fun x=>exp (rr (i+1)^2+(zz (j+1)-zz j)^2)*exp (-1*‖x-ax (zz j)‖^2)) (by fun_prop (disch:=positivity)) (measurable_const.indicator (CLm j i)) fun x=>?_
    --> x : Space
    --> ⊢ |(CL j i).indicator (fun x => 1) x| ≤ rexp (rr (i + 1) ^ 2 + (zz (j + 1) - zz j) ^ 2) * rexp (-1 * ‖x - ax (zz j)‖ ^ 2)
    by_cases h:x∈CL j i
    --> h : x ∈ CL j i
    · rw [Set.indicator_of_mem h,abs_one,←exp_add,one_le_exp_iff,dax];/-> ⊢ 0 ≤ rr (i + 1) ^ 2 + (zz (j + 1) - zz j) ^ 2 + -1 * (x.ofLp 0 ^ 2 + x.ofLp 1 ^ 2 + (x.ofLp 2 - zz j) ^ 2) -/ nlinarith [(sqrt_le_iff.1 h.1.2).2,h.2.1,h.2.2]
    --> h : x ∉ CL j i
    · simp [h];/-> ⊢ 0 ≤ rexp (rr (i + 1) ^ 2 + (zz (j + 1) - zz j) ^ 2) * rexp (-‖x - ax (zz j)‖ ^ 2) -/ positivity
  --> R : Rapid ((CL j i).indicator fun x => 1)
  have e:(CL j i).indicator (fun x=>oo (mo a) k j i*mdS a x)=fun x=>oo (mo a) k j i*mdS a x*(CL j i).indicator (fun _=>1) x:=by ext x;/-> x : Space  ⊢ (CL j i).indicator (fun x => oo (mo a) k j i * mdS a x) x = … -/ by_cases h:x∈CL j i <;> simp [h]
  --> e : ((CL j i).indicator fun x => oo (mo a) k j i * mdS a x) = fun x => oo (mo a) k j i * mdS a x * (CL j i).indicator (fun x => 1) x
  rw [e];generalize (CL j i).indicator (fun _=>(1:ℝ))=g at *;/-> g : Space → ℝ;  R : Rapid g;  e : ((CL j i).indicator fun x => oo (mo a) k j i * mdS a x) = fun x => oo (mo a) k j i * mdS a x * g x  ⊢ Rapid fun x => oo (mo a) k j i * mdS a x * g x -/ fun_prop
lemma orb_int (F:Lo.Facts) (a k) {u:Space→ℝ} (hu:Rapid u) (g:ℕ→ℕ→ℝ→ℝ→ℝ→ℝ) (hg:∀j i,Continuous fun p:ℝ×ℝ×ℝ=>g j i p.1 p.2.1 p.2.2) (e:∀j∈range nz,∀i∈range nr,∀p r z,0<r→cyl p r z∈CL j i→u (cyl p r z)=g j i p r z) : ∫ x,orb a k x*u x=OV (mo a) k nz fun j i=>co a fun p=>Av j i (g j i p) := by
  have:=glue_int F (f:=fun j i x=>oo (mo a) k j i*mdS a x*u x) (by intros;fun_prop) (fun j i p r z=>oo (mo a) k j i*(md a p*g j i p r z)) (fun j i=>continuous_const.mul (Continuous.mul (by fun_prop) (hg j i))) (fun j hj i hi p r z h l=>by rw [e j hj i hi p r z h l,mdS_eq _ _ _ h,mul_assoc])
  --> this : ∫ (x : Space), glue (fun j i x => oo (mo a) k j i * mdS a x * u x) x = ∑ j ∈ range nz, ∑ i ∈ range nr, mr i * mz j * ∫ (p : ℝ) in -π..π, Av j i fun r z => oo (mo a) k j i * (md a p * g j i p r z)
  simp only [glue,Set.indicator_mul_left _ _ u,←sum_mul] at this
  --> this : ∫ (x : Space), (∑ i ∈ range nz, ∑ i_1 ∈ range nr, (CL i i_1).indicator (fun j => oo (mo a) k i i_1 * mdS a j) x) * u x = …
  refine this.trans (sum_congr rfl fun _ _=>sum_congr rfl fun _ _=>?_)
  --> x✝² : x✝³ ∈ range nz;  x✝ : x✝¹ ∈ range nr
  --> ⊢ (mr x✝¹ * mz x✝³ * ∫ (p : ℝ) in -π..π, Av x✝³ x✝¹ fun r z => oo (mo a) k x✝³ x✝¹ * (md a p * g x✝³ x✝¹ p r z)) = oo (mo a) k x✝³ x✝¹ * (mr x✝¹ * mz x✝³) * (fun j i => co a fun p => Av j i (g j i p)) x✝³ x✝¹
  simp only [Av,Jmul,co];ilin;/-> ⊢ mr x✝¹ * mz x✝³ * (oo (mo a) k x✝³ x✝¹ * ∫ (x : ℝ) in -π..π, md a x * J 1 (rr x✝¹) (rr (x✝¹ + 1)) fun x_1 => J 0 (zz x✝³) (zz (x✝³ + 1)) (g x✝³ x✝¹ x x_1)) = … * ∫ (p : ℝ) in -π..π, md a p * J 1 (rr x✝¹) (rr (x✝¹ + 1)) fun r => J 0 (zz x✝³) (zz (x✝³ + 1)) fun z => g x✝³ x✝¹ p r z -/ ring
lemma orb_norm (F:Lo.Facts) (a) : ∑ k∈range 7,∫ x,orb a k x^2=trc (mo a) := by
  refine sum_congr rfl fun k _=>?_
  --> k : ℕ;  x✝ : k ∈ range 7
  --> ⊢ ∫ (x : Space), orb a k x ^ 2 = ∑ j ∈ range nz, ∑ i ∈ range nr, oo (mo a) k j i * (mr i * mz j) * oo (mo a) k j i
  simp only [sq];rw [orb_int F a k (orbR a k) (fun j i p _ _=>oo (mo a) k j i*md a p) (by intros;fun_prop) fun j hj i hi p r z h l=>by rw [orb,glue_eq F hj hi l,mdS_eq _ _ _ h]]
  --> ⊢ (OV (mo a) k nz fun j i => co a fun p => Av j i fun x x_1 => oo (mo a) k j i * md a p) = …
  refine sum_congr rfl fun j hj=>sum_congr rfl fun i hi=>?_
  --> j : ℕ;  hj : j ∈ range nz;  i : ℕ;  hi : i ∈ range nr
  --> ⊢ oo (mo a) k j i * (mr i * mz j) * (fun j i => …) j i = …
  simp only [Av,(cZ F hj).c,(cR F hi).c,co,mul_left_comm (md a _) (oo ..)];ilin;rw [←co,mdo];/-> ⊢ oo (mo a) k j i * (mr i * mz j) * (oo (mo a) k j i * if a = a then 1 else 0) = … -/ simp
lemma inner_le (F:Lo.Facts) {u:Space→ℝ} (hu:Test u) (wall:∀x∉region,u x=0) : 0≤(∫ x,glue (fun _ _ x=>0.4999*gradSq u x+VV x*u x^2) x)+∑ a,∑ k∈range 7,(∫ x,orb a k x*u x)^2 := by
  have uc:=hu.smooth.continuous
  --> uc : Continuous u
  obtain ⟨g,eg⟩:∃g:Fin 3→Space→ℝ,∀k,pd (unit k) u=g k:=⟨_,fun _=>rfl⟩
  have gc k:Continuous (g k):=eg k ▸ (show Test (pd (unit k) u) by fun_prop).smooth.continuous
  have D {P R Z:ℝ→ℝ} {a b c x:ℝ} (p:HasDerivAt P a x) (r:HasDerivAt R b x) (z:HasDerivAt Z c x):HasDerivAt (fun x=>u (cyl (P x) (R x) (Z x))) ((b*cos (P x)-R x*sin (P x)*a)*g 0 (cyl (P x) (R x) (Z x))+(b*sin (P x)+R x*cos (P x)*a)*g 1 (cyl (P x) (R x) (Z x))+c*g 2 (cyl (P x) (R x) (Z x))) x:=by
    have d:HasDerivAt (fun x=>cyl (P x) (R x) (Z x)) _ x:=(((r.fun_mul p.cos).smul_const (unit 0)).fun_add ((r.fun_mul p.sin).smul_const (unit 1))).fun_add (z.smul_const (unit 2))
    --> d : HasDerivAt (fun x => cyl (P x) (R x) (Z x)) ((b * cos (P x) + R x * (-sin (P x) * a)) • unit 0 + (b * sin (P x) + R x * (cos (P x) * a)) • unit 1 + c • unit 2) x
    refine ((hu.smooth.differentiable (by simp) _).hasFDerivAt.comp_hasDerivAt x d).congr_deriv ?_
    --> ⊢ (fderiv ℝ u (cyl (P x) (R x) (Z x))) ((b * cos (P x) + R x * (-sin (P x) * a)) • unit 0 + (b * sin (P x) + R x * (cos (P x) * a)) • unit 1 + c • unit 2) = … + c * g 2 (cyl (P x) (R x) (Z x))
    simp only [map_add,map_smul,←eg,pd,smul_eq_mul];/-> ⊢ … * (fderiv ℝ u (cyl (P x) (R x) (Z x))) (unit 0) + … * (fderiv ℝ u (cyl (P x) (R x) (Z x))) (unit 1) + c * (fderiv ℝ u (cyl (P x) (R x) (Z x))) (unit 2) = … * (fderiv ℝ u (cyl (P x) (R x) (Z x))) (unit 0) + … * (fderiv ℝ u (cyl (P x) (R x) (Z x))) (unit 1) + c * (fderiv ℝ u (cyl (P x) (R x) (Z x))) (unit 2) -/ ring
  let t p r z:=cos p*g 1 (cyl p r z)-sin p*g 0 (cyl p r z)
  let v p r z:=cos p*g 0 (cyl p r z)+sin p*g 1 (cyl p r z)
  have A:=angular F (U:=fun j i p=>Av j i fun r z=>u (cyl p r z)) (W:=fun j i p=>Av j i fun r z=>r*t p r z) (fun j i p=>Jder (G:=fun p r=>J 0 (zz j) (zz (j+1)) fun z=>r*t p r z) (fun p r=>Jder (G:=fun p z=>r*t p r z) (fun p z=>(D (hasDerivAt_id' p) (hasDerivAt_const p r) (hasDerivAt_const p z)).congr_deriv (by simp only [t];ring)) p) p) (by intros;unfold Av;fun_prop) (by simp [cyl])
  --> A : 0 ≤ (∫ (p : ℝ) in -π..π, (QQ 0 fun j i => Av j i fun r z => u (cyl p r z)) + AG fun j i => Av j i fun r z => r * t p r z) + ∑ a, ∑ k ∈ range 7, (OV (mo a) k nz fun j i => co a fun p => Av j i fun r z => u (cyl p r z)) ^ 2
  have B p:=plane F p (u:=fun r z=>u (cyl p r z)) (v:=v p) (w:=fun r z=>g 2 (cyl p r z)) (t p) (fun r z=>(D (hasDerivAt_const r p) (hasDerivAt_id' r) (hasDerivAt_const r z)).congr_deriv (by simp [v])) (fun r z=>(D (hasDerivAt_const z p) (hasDerivAt_const z r) (hasDerivAt_id' z)).congr_deriv (by simp)) (by fun_prop) (by fun_prop) (by fun_prop) (by fun_prop) fun r z h=>wall _ (by simp [region];/-> p r z : ℝ;  h : 2.2 < r  ⊢ 2.2 ^ 2 ≤ r ^ 2 -/ nlinarith)
  --> B : ∀ (p : ℝ), ((QQ 0 fun j i => Av j i fun r z => u (cyl p r z)) + AG fun j i => Av j i fun r z => r * t p r z) ≤ Tot fun r z => 0.4999 * (v p r z ^ 2 + g 2 (cyl p r z) ^ 2 + t p r z ^ 2) + VV (cyl p r z) * u (cyl p r z) ^ 2
  simp only [fun a k=>orb_int F a k hu.trial.rapid (fun _ _ p r z=>u (cyl p r z)) (by intros;fun_prop) (by intros;/-> a : Fin 3;  k j✝ : ℕ;  a✝³ : j✝ ∈ range nz;  i✝ : ℕ;  a✝² : i✝ ∈ range nr;  p✝ r✝ z✝ : ℝ;  a✝¹ : 0 < r✝;  a✝ : cyl p✝ r✝ z✝ ∈ CL j✝ i✝  ⊢ u (cyl p✝ r✝ z✝) = u (cyl p✝ r✝ z✝) -/ rfl)]
  --> ⊢ 0 ≤ … + ∑ x, ∑ x_1 ∈ range 7, (OV (mo x) x_1 nz fun j i => co x fun p => Av j i fun r z => u (cyl p r z)) ^ 2
  refine A.trans (add_le_add ((intervalIntegral.integral_mono_on (neg_le_self pi_pos.le) (by unfold QQ AG Av;ci) (by unfold Tot Av;ci) fun p _=>B p).trans_eq ?_) le_rfl)
  --> ⊢ (∫ (u_1 : ℝ) in -π..π, Tot fun r z => 0.4999 * (v u_1 r z ^ 2 + g 2 (cyl u_1 r z) ^ 2 + t u_1 r z ^ 2) + VV (cyl u_1 r z) * u (cyl u_1 r z) ^ 2) = ∫ (x : Space), …
  rw [glue_int F (by intros;unfold gradSq;fun_prop) (fun _ _ p r z=>0.4999*(v p r z^2+g 2 (cyl p r z)^2+t p r z^2)+VV (cyl p r z)*u (cyl p r z)^2) (by intros;/-> j✝ i✝ : ℕ  ⊢ Continuous fun p => 0.4999 * (v p.1 p.2.1 p.2.2 ^ 2 + g 2 (cyl p.1 p.2.1 p.2.2) ^ 2 + t p.1 p.2.1 p.2.2 ^ 2) + VV (cyl p.1 p.2.1 p.2.2) * u (cyl p.1 p.2.1 p.2.2) ^ 2 -/ fun_prop)]
  --> ⊢ … = ∑ j ∈ range nz, ∑ i ∈ range nr, mr i * mz j * ∫ (p : ℝ) in -π..π, Av j i fun r z => 0.4999 * (v p r z ^ 2 + g 2 (cyl p r z) ^ 2 + t p r z ^ 2) + VV (cyl p r z) * u (cyl p r z) ^ 2
  · unfold Tot Av;/-> ⊢ (∫ (u_1 : ℝ) in -π..π, ∑ j ∈ range nz, ∑ i ∈ range nr, mr i * mz j * J 1 (rr i) (rr (i + 1)) fun r => J 0 (zz j) (zz (j + 1)) fun z => (fun r z => …) r z) = ∑ j ∈ range nz, ∑ i ∈ range nr, mr i * mz j * ∫ (p : ℝ) in -π..π, J 1 (rr i) (rr (i + 1)) fun r => J 0 (zz j) (zz (j + 1)) fun z => (fun r z => …) r z -/ ilin
  --> ⊢ ∀ j ∈ range nz, ∀ i ∈ range nr, ∀ (p r z : ℝ), 0 < r → cyl p r z ∈ CL j i → 0.4999 * gradSq u (cyl p r z) + VV (cyl p r z) * u (cyl p r z) ^ 2 = 0.4999 * (v p r z ^ 2 + g 2 (cyl p r z) ^ 2 + t p r z ^ 2) + VV (cyl p r z) * u (cyl p r z) ^ 2
  · intro _ _ _ _ p r z _ _;simp only [gradSq,eg,Fin.sum_univ_three,v,t]
    --> j✝ : ℕ;  a✝³ : j✝ ∈ range nz;  i✝ : ℕ;  a✝² : i✝ ∈ range nr;  p r z : ℝ;  a✝¹ : 0 < r
    --> a✝ : cyl p r z ∈ CL j✝ i✝
    --> ⊢ 0.4999 * (g 0 (cyl p r z) ^ 2 + g 1 (cyl p r z) ^ 2 + g 2 (cyl p r z) ^ 2) + VV (cyl p r z) * u (cyl p r z) ^ 2 = 0.4999 * ((cos p * g 0 (cyl p r z) + sin p * g 1 (cyl p r z)) ^ 2 + g 2 (cyl p r z) ^ 2 + (cos p * g 1 (cyl p r z) - sin p * g 0 (cyl p r z)) ^ 2) + VV (cyl p r z) * u (cyl p r z) ^ 2
    linear_combination (-0.4999)*(g 0 (cyl p r z)^2+g 1 (cyl p r z)^2)*sin_sq_add_cos_sq p
end
end

-- Module Up
def Up.Facts : Prop :=
  (∀ «p» : ℕ, «p» < Numerics.«MB» → (((0 : ℝ) < (Numerics.«ba» «p»)) ∧ (∀ «k» : ℕ, «k» < (6 : ℕ) → (((Numerics.«bx» «p» «k») < (6 : ℕ)) ∧ ((Numerics.«bw» «p» «k») < (6 : ℕ)))))) ∧
  (∀ «i» : ℕ, «i» < (9 : ℕ) → ((0 : ℝ) < (Numerics.«GW» «i» «i»))) ∧
  (∀ «t» : ℕ, «t» < (21 : … (the rest restates the numerics in Lean)
section

end

-- Module Upper
section
open QM Numerics Finset Real
noncomputable section
lemma ang0_eq (i:ℕ) : ∫ p in -π..π,cos p^i=ang0 i := by
  induction i using Nat.twoStepInduction with
  --> ⊢ ∫ (p : ℝ) in -π..π, cos p ^ 0 = ang0 0
  | zero => rw [ang0];simp;/-> ⊢ π + π = 2 * π -/ ring
  --> ⊢ ∫ (p : ℝ) in -π..π, cos p ^ 1 = ang0 1
  | one => rw [ang0];/-> ⊢ ∫ (p : ℝ) in -π..π, cos p ^ 1 = if 1 = 0 then 2 * π else if 1 = 1 then 0 else (↑1 - 1) / ↑1 * ang0 (1 - 2) -/ simp
  --> n : ℕ;  h : ∫ (p : ℝ) in -π..π, cos p ^ n = ang0 n
  --> a✝ : ∫ (p : ℝ) in -π..π, cos p ^ (n + 1) = ang0 (n + 1)
  --> ⊢ ∫ (p : ℝ) in -π..π, cos p ^ (n + 2) = ang0 (n + 2)
  | more n h _ => rw [ang0,integral_cos_pow,h];simp;left;/-> ⊢ (↑n + 1) / (↑n + 2) = (↑n + 2 - 1) / (↑n + 2) -/ ring
lemma ang_eq (i j:ℕ) : ∫ p in -π..π,cos p^i*sin p^j=ang i j := by
  induction j using Nat.twoStepInduction generalizing i with
  --> ⊢ ∫ (p : ℝ) in -π..π, cos p ^ i * sin p ^ 0 = ang i 0
  | zero => rw [ang];/-> ⊢ … = if 0 = 0 then ang0 i else if 0 = 1 then 0 else ang i (0 - 2) - ang (i + 2) (0 - 2) -/ simp [ang0_eq]
  | one =>
    --> ⊢ ∫ (p : ℝ) in -π..π, cos p ^ i * sin p ^ 1 = ang i 1
    have:=intervalIntegral.integral_comp_neg (a:=-π) (b:=π) (fun p=>cos p^i*sin p)
    --> this : ∫ (x : ℝ) in -π..π, cos (-x) ^ i * sin (-x) = ∫ (x : ℝ) in -π..- -π, cos x ^ i * sin x
    rw [ang];simp at this ⊢;/-> this : -∫ (x : ℝ) in -π..π, cos x ^ i * sin x = ∫ (x : ℝ) in -π..π, cos x ^ i * sin x  ⊢ ∫ (p : ℝ) in -π..π, cos p ^ i * sin p = 0 -/ linarith
  | more n h _ =>
    --> n : ℕ;  h : ∀ (i : ℕ), ∫ (p : ℝ) in -π..π, cos p ^ i * sin p ^ n = ang i n
    --> a✝ : ∀ (i : ℕ), ∫ (p : ℝ) in -π..π, cos p ^ i * sin p ^ (n + 1) = ang i (n + 1)
    --> ⊢ ∫ (p : ℝ) in -π..π, cos p ^ i * sin p ^ (n + 2) = ang i (n + 2)
    rw [ang];simp [←h];rw [←intervalIntegral.integral_sub (by ci) (by ci)];congr 1;ext p;rw [pow_add,sin_sq];/-> p : ℝ  ⊢ cos p ^ i * (sin p ^ n * (1 - cos p ^ 2)) = cos p ^ i * sin p ^ n - cos p ^ (i + 2) * sin p ^ n -/ ring
lemma rad_eq {p:ℝ} (hp:0<p) (n:ℕ) : ∫ r in (0:ℝ)..2.2,r^n*exp (-p*r^2)=rad n p := by
  have K (n:ℕ):=intervalIntegral.integral_eq_sub_of_hasDerivAt (a:=0) (b:=2.2) (f':=fun r=>n*(r^(n-1)*exp (-p*r^2))-2*p*(r^(n+1)*exp (-p*r^2))) (fun r _=>((hasDerivAt_pow n r).fun_mul ((hasDerivAt_pow 2 r).const_mul (-p)).exp).congr_deriv (by norm_num;ring)) (by ci)
  --> K : ∀ (n : ℕ), ∫ (y : ℝ) in 0..2.2, ↑n * (y ^ (n - 1) * rexp (-p * y ^ 2)) - 2 * p * (y ^ (n + 1) * rexp (-p * y ^ 2)) = 2.2 ^ n * rexp (-p * 2.2 ^ 2) - 0 ^ n * rexp (-p * 0 ^ 2)
  ilin at K
  --> K : ∀ (n : ℕ), (↑n * ∫ (x : ℝ) in 0..2.2, x ^ (n - 1) * rexp (-p * x ^ 2)) - 2 * p * ∫ (x : ℝ) in 0..2.2, x ^ (n + 1) * rexp (-p * x ^ 2) = …
  induction n using Nat.twoStepInduction with
  | zero =>
    --> ⊢ ∫ (r : ℝ) in 0..2.2, r ^ 0 * rexp (-p * r ^ 2) = rad 0 p
    have:=intervalIntegral.smul_integral_comp_mul_left (a:=0) (b:=1) (fun r=>exp (-p*r^2)) 2.2
    --> this : 2.2 • ∫ (x : ℝ) in 0..1, rexp (-p * (2.2 * x) ^ 2) = ∫ (x : ℝ) in 2.2 * 0..2.2 * 1, rexp (-p * x ^ 2)
    rw [rad];/-> ⊢ … = if 0 = 0 then 2.2 * boys 0 (p * 2.2 ^ 2) else if 0 = 1 then (1 - rexp (-p * 2.2 ^ 2)) / (2 * p) else ((↑0 - 1) * rad (0 - 2) p - 2.2 ^ (0 - 1) * rexp (-p * 2.2 ^ 2)) / (2 * p) -/ simpa only [boys,if_true,mul_zero,pow_zero,one_mul,mul_one,smul_eq_mul,mul_pow,neg_mul,mul_assoc] using this.symm
  --> ⊢ ∫ (r : ℝ) in 0..2.2, r ^ 1 * rexp (-p * r ^ 2) = rad 1 p
  | one => have:=K 0;rw [rad];simp at this ⊢;rw [eq_div_iff (by positivity)];/-> this : -(2 * p * ∫ (x : ℝ) in 0..2.2, x * rexp (-(p * x ^ 2))) = rexp (-(p * 2.2 ^ 2)) - 1  ⊢ (∫ (r : ℝ) in 0..2.2, r * rexp (-(p * r ^ 2))) * (2 * p) = 1 - rexp (-(p * 2.2 ^ 2)) -/ linarith
  --> h : ∫ (r : ℝ) in 0..2.2, r ^ n * rexp (-p * r ^ 2) = rad n p
  --> a✝ : ∫ (r : ℝ) in 0..2.2, r ^ (n + 1) * rexp (-p * r ^ 2) = rad (n + 1) p
  --> ⊢ ∫ (r : ℝ) in 0..2.2, r ^ (n + 2) * rexp (-p * r ^ 2) = rad (n + 2) p
  | more n h _ => have:=K (n+1);rw [rad];simp [←h] at this ⊢;rw [eq_div_iff (by positivity)];/-> this : ((↑n + 1) * ∫ (x : ℝ) in 0..2.2, x ^ n * rexp (-(p * x ^ 2))) - 2 * p * ∫ (x : ℝ) in 0..2.2, x ^ (n + 1 + 1) * rexp (-(p * x ^ 2)) = 2.2 ^ (n + 1) * rexp (-(p * 2.2 ^ 2))  ⊢ (∫ (r : ℝ) in 0..2.2, r ^ (n + 2) * rexp (-(p * r ^ 2))) * (2 * p) = ((↑n + 2 - 1) * ∫ (r : ℝ) in 0..2.2, r ^ n * rexp (-(p * r ^ 2))) - 2.2 ^ (n + 1) * rexp (-(p * 2.2 ^ 2)) -/ linarith
lemma reg_o : IsOpen region := isOpen_lt (by fun_prop) (by fun_prop)
lemma reg_ae : ∀ᵐ x:Space,x∈region ∨ 2.2^2<x 0^2+x 1^2 := by
  have c:Convex ℝ {x:Space|x 0^2+x 1^2≤2.2^2}:=by
    have k (i:Fin 3):=(Even.convexOn_pow (𝕜:=ℝ) even_two).comp_linearMap (EuclideanSpace.projₗ i)
    --> k : ∀ (i : Fin 3), ConvexOn ℝ (⇑(EuclideanSpace.projₗ i) ⁻¹' Set.univ) ((fun x => x ^ 2) ∘ ⇑(EuclideanSpace.projₗ i))
    simpa using ((k 0).add (k 1)).convex_le (2.2^2)
  filter_upwards [measure_eq_zero_iff_ae_notMem.1 (c.addHaar_frontier volume)] with x hx
  --> x : Space;  hx : x ∉ frontier {x | x.ofLp 0 ^ 2 + x.ofLp 1 ^ 2 ≤ 2.2 ^ 2}
  refine lt_or_gt_of_ne fun e:x 0^2+x 1^2=2.2^2=>hx ⟨subset_closure e.le,fun i=>?_⟩
  --> e : x.ofLp 0 ^ 2 + x.ofLp 1 ^ 2 = 2.2 ^ 2
  --> i : x ∈ interior {x | x.ofLp 0 ^ 2 + x.ofLp 1 ^ 2 ≤ 2.2 ^ 2}  ⊢ False
  have t:Filter.Tendsto (fun t:ℝ=>t•x) (nhds 1) (nhds x):=Continuous.tendsto' (by fun_prop) _ _ (by simp)
  obtain ⟨s,s1,s2⟩:=(t.eventually_mem (mem_interior_iff_mem_nhds.1 i)).exists_gt
  --> s : ℝ;  s1 : 1 < s;  s2 : s • x ∈ {x | x.ofLp 0 ^ 2 + x.ofLp 1 ^ 2 ≤ 2.2 ^ 2}
  simp [mul_pow,←mul_add,e] at s2;/-> s2 : s ^ 2 * 2.2 ^ 2 ≤ 2.2 ^ 2 -/ nlinarith
lemma off_axis : ∀ᵐ x:Space,0<√(x 0^2+x 1^2) := by
  filter_upwards [(PiLp.volume_preserving_ofLp (Fin 3)).quasiMeasurePreserving.ae (Measure.ae_eval_ne (fun _=>volume) 0 (0:ℝ))] with x h
  --> x : Space;  h : x.ofLp 0 ≠ 0
  positivity
lemma ov1 {a b:ℝ} (h:0<a+b) (A B i j) : ∫ z:ℝ,((z-A)^i*exp (-a*(z-A)^2))*((z-B)^j*exp (-b*(z-B)^2))=qm_overlap a A i b B j := by
  exact Gaussian.line_overlap h
lemma ins_eq {p q} (hp:0<ba p) (hq:0<ba q) (l m) : ∫ x in region,gto (ba p) (ax (bc p)) l x*gto (ba q) (ax (bc q)) m x=ins p q (l 0+m 0) (l 1+m 1) (l 2) (m 2) := by
  have e:region=ᵐ[volume] ann 0 2.2 .univ:=by
    filter_upwards [reg_ae,off_axis] with x h k
    --> x : Space;  h : x ∈ region ∨ 2.2 ^ 2 < x.ofLp 0 ^ 2 + x.ofLp 1 ^ 2
    --> k : 0 < √(x.ofLp 0 ^ 2 + x.ofLp 1 ^ 2)  ⊢ region x = ann 0 2.2 Set.univ x
    refine propext ⟨fun h=>⟨⟨k,sqrt_le_iff.2 ⟨by norm_num,le_of_lt h⟩⟩,trivial⟩,fun g=>h.resolve_right (sqrt_le_iff.1 g.1.2).2.not_gt⟩
  rw [setIntegral_congr_set e,cylint le_rfl (by norm_num) .univ (by fun_prop) (fun t r=>(r*cos t)^(l 0+m 0)*(r*sin t)^(l 1+m 1)*exp (-(ba p+ba q)*r^2)*qm_overlap (ba p) (bc p) (l 2) (ba q) (bc q) (m 2)) (by fun_prop)]
  --> ⊢ ∫ (p_1 : ℝ) in -π..π, ∫ (r : ℝ) in 0..2.2, r * ((r * cos p_1) ^ (l 0 + m 0) * (r * sin p_1) ^ (l 1 + m 1) * rexp (-(ba p + ba q) * r ^ 2) * qm_overlap (ba p) (bc p) (l 2) (ba q) (bc q) (m 2)) = …
  · rw [ins,←ang_eq,←rad_eq (add_pos hp hq),mul_assoc,←intervalIntegral.integral_mul_const];congr 1;ext t
    --> t : ℝ
    --> ⊢ ∫ (r : ℝ) in 0..2.2, r * ((r * cos t) ^ (l 0 + m 0) * (r * sin t) ^ (l 1 + m 1) * rexp (-(ba p + ba q) * r ^ 2) * …) = cos t ^ (l 0 + m 0) * sin t ^ (l 1 + m 1) * ((∫ (r : ℝ) in 0..2.2, r ^ (l 0 + m 0 + (l 1 + m 1) + 1) * rexp (-(ba p + ba q) * r ^ 2)) * qm_overlap (ba p) (bc p) (l 2) (ba q) (bc q) (m 2))
    rw [←intervalIntegral.integral_mul_const,←intervalIntegral.integral_const_mul];congr 1;ext r;/-> r : ℝ  ⊢ r * ((r * cos t) ^ (l 0 + m 0) * (r * sin t) ^ (l 1 + m 1) * rexp (-(ba p + ba q) * r ^ 2) * qm_overlap (ba p) (bc p) (l 2) (ba q) (bc q) (m 2)) = cos t ^ (l 0 + m 0) * sin t ^ (l 1 + m 1) * (r ^ (l 0 + m 0 + (l 1 + m 1) + 1) * rexp (-(ba p + ba q) * r ^ 2) * qm_overlap (ba p) (bc p) (l 2) (ba q) (bc q) (m 2)) -/ ring
  --> ⊢ ∀ (p_1 r : ℝ), r ∈ Set.Ioc 0 2.2 → ∫ (z : ℝ) in Set.univ, gto (ba p) (ax (bc p)) l (cyl p_1 r z) * gto (ba q) (ax (bc q)) m (cyl p_1 r z) = (r * cos p_1) ^ (l 0 + m 0) * (r * sin p_1) ^ (l 1 + m 1) * rexp (-(ba p + ba q) * r ^ 2) * qm_overlap (ba p) (bc p) (l 2) (ba q) (bc q) (m 2)
  · intro t r _
    --> t r : ℝ;  a✝ : r ∈ Set.Ioc 0 2.2
    --> ⊢ ∫ (z : ℝ) in Set.univ, gto (ba p) (ax (bc p)) l (cyl t r z) * gto (ba q) (ax (bc q)) m (cyl t r z) = (r * cos t) ^ (l 0 + m 0) * (r * sin t) ^ (l 1 + m 1) * rexp (-(ba p + ba q) * r ^ 2) * …
    rw [←ov1 (add_pos hp hq),←integral_const_mul,Measure.restrict_univ];congr 1;ext z
    --> z : ℝ
    --> ⊢ … = … * ((z - bc p) ^ l 2 * rexp (-ba p * (z - bc p) ^ 2) * ((z - bc q) ^ m 2 * rexp (-ba q * (z - bc q) ^ 2)))
    simp only [gto,dax,Fin.prod_univ_three];simp [ax,mul_add,add_mul,exp_add];/-> ⊢ (r * cos t) ^ l 0 * (r * sin t) ^ l 1 * (z - bc p) ^ l 2 * (rexp (-(ba p * r ^ 2)) * rexp (-(ba p * (z - bc p) ^ 2))) * ((r * cos t) ^ m 0 * (r * sin t) ^ m 1 * (z - bc q) ^ m 2 * (rexp (-(ba q * r ^ 2)) * rexp (-(ba q * (z - bc q) ^ 2)))) = … * (rexp (-(ba q * r ^ 2)) * rexp (-(ba p * r ^ 2))) * ((z - bc p) ^ l 2 * rexp (-(ba p * (z - bc p) ^ 2)) * ((z - bc q) ^ m 2 * rexp (-(ba q * (z - bc q) ^ 2)))) -/ ring
def pr (p k:ℕ) := gto (ba p) (ax (bc p)) ![bx p k,bw p k,0]
def bf (p:ℕ) (x:Space) := ∑ k∈range 6,bo p k*pr p k x
lemma prT {p} (h:0<ba p) (k) : Trial (pr p k) := by unfold pr;/-> ⊢ Trial (gto (ba p) (ax (bc p)) ![bx p k, bw p k, 0]) -/ fun_prop
lemma bfT {p} (h:0<ba p) : Trial (bf p) := by have:=prT h;unfold bf;/-> this : ∀ (k : ℕ), Trial (pr p k)  ⊢ Trial fun x => ∑ k ∈ range 6, bo p k * pr p k x -/ fun_prop
def vn (y:Space) := -(nuclei.map fun n=>n.1/‖y-n.2‖).sum
@[fun_prop] lemma vnW : Weight vn := by unfold vn;simp only [nuc_sum];/-> ⊢ Weight fun y => -∑ x ∈ range 5, nZ x / ‖y - ax (nC x)‖ -/ fun_prop
def HH (f g:Space→ℝ) := (∑ k,∫ x in region,pd (unit k) f x*pd (unit k) g x)/2+(∫ x,vn x*(f x*g x))+18/2.2*∫ x,f x*g x
lemma HHc (f g) : HH f g=HH g f := by simp only [HH,mul_comm (f _),mul_comm (pd _ f _)]
lemma HHf : IsForm Trial HH where
  zero := Trial.zero
  closed t f g _ _ := by show Trial fun x=>t*f x+g x;fun_prop
  symm f g _ _ := HHc f g
  linear u hu t f g hf hg := by
    --> ⊢ HH u (t • f + g) = t * HH u f + HH u g
    have e k:∫ x in region,pd (unit k) u x*pd (unit k) (fun x=>t*f x+g x) x=t*(∫ x in region,pd (unit k) u x*pd (unit k) f x)+∫ x in region,pd (unit k) u x*pd (unit k) g x:=by
      rw [←integral_const_mul,←integral_add (Integrable.restrict (by fun_prop)) (Integrable.restrict (by fun_prop))]
      --> ⊢ … = ∫ (a : Space) in region, t * (pd (unit k) u a * pd (unit k) f a) + pd (unit k) u a * pd (unit k) g a
      refine integral_congr_ae (ae_restrict_of_ae ?_)
      --> ⊢ ∀ᵐ (x : Space), (fun x => …) x = (fun a => …) x
      filter_upwards [hf.ae_differentiableAt,hg.ae_differentiableAt] with x _ _
      --> x : Space;  a✝¹ : DifferentiableAt ℝ f x;  a✝ : DifferentiableAt ℝ g x
      --> ⊢ … = t * (pd (unit k) u x * pd (unit k) f x) + pd (unit k) u x * pd (unit k) g x
      simp (disch:=fun_prop) only [pd_add,pd_const_mul];/-> ⊢ pd (unit k) u x * (t * pd (unit k) f x + pd (unit k) g x) = … -/ ring
    show HH u (fun x=>t*f x+g x)=_
    --> ⊢ (HH u fun x => t * f x + g x) = t * HH u f + HH u g
    simp (disch:=fun_prop) only [HH,e,mul_add,mul_left_comm _ t,integral_add,integral_const_mul,Fin.sum_univ_three];ring
lemma HHs {n} {f:ℕ→Space→ℝ} {u} (hu:Trial u) (h:∀i<n,Trial (f i)) (c:ℕ→ℝ) : Trial (fun x=>∑ i∈range n,c i*f i x) ∧ HH u (fun x=>∑ i∈range n,c i*f i x)=∑ i∈range n,c i*HH u (f i) := by
  induction n with
  --> h : ∀ i < 0, Trial (f i)
  --> ⊢ (Trial fun x => ∑ i ∈ range 0, c i * f i x) ∧ (HH u fun x => ∑ i ∈ range 0, c i * f i x) = ∑ i ∈ range 0, c i * HH u (f i)
  | zero => exact ⟨Trial.zero,by simp [HH,pd]⟩
  | succ n ih =>
    --> ih : (∀ i < n, Trial (f i)) → (Trial fun x => ∑ i ∈ range n, c i * f i x) ∧ (HH u fun x => ∑ i ∈ range n, c i * f i x) = ∑ i ∈ range n, c i * HH u (f i)
    --> h : ∀ i < n + 1, Trial (f i)
    --> ⊢ (Trial fun x => ∑ i ∈ range (n + 1), c i * f i x) ∧ (HH u fun x => ∑ i ∈ range (n + 1), c i * f i x) = ∑ i ∈ range (n + 1), c i * HH u (f i)
    obtain ⟨a,b⟩:=ih fun i _=>h i (by omega)
    --> a : Trial fun x => ∑ i ∈ range n, c i * f i x
    --> b : (HH u fun x => ∑ i ∈ range n, c i * f i x) = ∑ i ∈ range n, c i * HH u (f i)
    have t:=h n (by omega)
    --> t : Trial (f n)
    simp only [sum_range_succ_comm,←b];/-> ⊢ (Trial fun x => c n * f n x + ∑ i ∈ range n, c i * f i x) ∧ (HH u fun x => c n * f n x + ∑ i ∈ range n, c i * f i x) = c n * HH u (f n) + HH u fun x => ∑ i ∈ range n, c i * f i x -/ exact ⟨HHf.closed _ _ _ t a,HHf.linear u hu _ _ _ t a⟩
lemma HHss {n} {f g:ℕ→Space→ℝ} (h:∀i<n,Trial (f i)) (k:∀i<n,Trial (g i)) (c d:ℕ→ℝ) : HH (fun x=>∑ i∈range n,c i*f i x) (fun x=>∑ i∈range n,d i*g i x)=∑ i∈range n,∑ j∈range n,c i*HH (f i) (g j)*d j := by
  rw [HHc,(HHs (HHs Trial.zero k d).1 h c).2];refine sum_congr rfl fun i hi=>?_
  --> i : ℕ;  hi : i ∈ range n
  --> ⊢ c i * HH (fun x => ∑ i ∈ range n, d i * g i x) (f i) = ∑ j ∈ range n, c i * HH (f i) (g j) * d j
  rw [HHc,(HHs (h i (mem_range.1 hi)) k d).2,mul_sum];/-> ⊢ ∑ i_1 ∈ range n, c i * (d i_1 * HH (f i) (g i_1)) = ∑ j ∈ range n, c i * HH (f i) (g j) * d j -/ exact sum_congr rfl fun _ _=>by ring
lemma hpr_eq {p q} (hp:0<ba p) (hq:0<ba q) (k l) : HH (pr p k) (pr q l)=hpr p q k l := by
  have A (a b c d:ℝ) l m n o:∫ x in region,(a*gto (ba p) (ax (bc p)) l x-b*gto (ba p) (ax (bc p)) m x)*(c*gto (ba q) (ax (bc q)) n x-d*gto (ba q) (ax (bc q)) o x)=∑ i:Fin 2,∑ j:Fin 2,![a,-b] i*(∫ x in region,gto (ba p) (ax (bc p)) (![l,m] i) x*gto (ba q) (ax (bc q)) (![n,o] j) x)*![c,-d] j:=by
    rw [←integral_sum_mul_sum _ _ _ _ fun _ _ _ _=>Integrable.restrict (by fun_prop)];/-> ⊢ … = ∫ (x : Space) in region, (∑ i, ![a, -b] i * …) * ∑ j, ![c, -d] j * … -/ simp [sub_eq_add_neg]
  have B:∫ x,vn x*(pr p k x*pr q l x)= -∑ a∈range 5,nZ a*att p q k l (nC a):=by
    simp only [vn,nuc_sum,neg_mul,integral_neg,sum_mul,pr];rw [integral_finsetSum _ (by intros;fun_prop)];congr 2;ext a
    --> a : ℕ
    --> ⊢ ∫ (a_1 : Space), nZ a / ‖a_1 - ax (nC a)‖ * (gto (ba p) (ax (bc p)) ![bx p k, bw p k, 0] a_1 * gto (ba q) (ax (bc q)) ![bx q l, bw q l, 0] a_1) = nZ a * att p q k l (nC a)
    simp only [div_eq_mul_one_div (nZ a),mul_assoc (nZ a),integral_const_mul,gto_coulomb (add_pos hp hq)]
    --> ⊢ nZ a * (2 * π / (ba p + ba q) * hermiteSum (ba p) (ax (bc p)) ![bx p k, bw p k, 0] (ba q) (ax (bc q)) ![bx q l, bw q l, 0] fun t => hermiteCoulomb 0 (ba p + ba q) t (productCentre (ba p) (ax (bc p)) (ba q) (ax (bc q)) - ax (nC a))) = nZ a * att p q k l (nC a)
    simp [att,hermiteSum,hermiteCoulomb_eq,productCentre,ax]
  rw [HH,B];simp only [pr,pd_gto,A,ins_eq hp hq,gto_overlap (add_pos hp hq)]
  simp [Fin.sum_univ_three,Fin.prod_univ_three,hpr,kin,ax];ring
def hgs (p q t:ℕ) (x:Space) := hermiteGauss (ba p+ba q) ![t/11,t%11,0] (productCentre (ba p) (ax (bc p)) (ba q) (ax (bc q))-x)
lemma bf_mul (F:Up.Facts) {p q} (hp:p<MB) (hq:q<MB) (x) : bf p x*bf q x=∑ t∈range 121,HE p q t*hgs p q t x := by
  rw [bf,bf,sum_mul_sum];simp only [HE,sum_mul,sum_comm (s:=range 121)]
  --> ⊢ ∑ i ∈ range 6, ∑ j ∈ range 6, bo p i * pr p i x * (bo q j * pr q j x) = ∑ x_1 ∈ range 6, ∑ y ∈ range 6, ∑ x_2 ∈ range 121, bo p x_1 * bo q y * (qm_product (ba p) 0 (bx p x_1) (ba q) 0 (bx q y) (x_2 / 11) * qm_product (ba p) 0 (bw p x_1) (ba q) 0 (bw q y) (x_2 % 11) * qm_product (ba p) (bc p) 0 (ba q) (bc q) 0 0) * hgs p q x_2 x
  refine sum_congr rfl fun k hk=>sum_congr rfl fun l hl=>?_
  --> k : ℕ;  hk : k ∈ range 6;  l : ℕ;  hl : l ∈ range 6
  --> ⊢ bo p k * pr p k x * (bo q l * pr q l x) = ∑ x_1 ∈ range 121, bo p k * bo q l * (qm_product (ba p) 0 (bx p k) (ba q) 0 (bx q l) (x_1 / 11) * qm_product (ba p) 0 (bw p k) (ba q) 0 (bw q l) (x_1 % 11) * …) * hgs p q x_1 x
  have a:=(F.1 p hp).2 k (mem_range.1 hk)
  --> a : bx p k < 6 ∧ bw p k < 6
  have b:=(F.1 q hq).2 l (mem_range.1 hl)
  --> b : bx q l < 6 ∧ bw q l < 6
  have e {i j} (_:i<6) (_:j<6) (f:ℕ→ℝ):∑ t∈range (i+j+1),qm_product (ba p) 0 i (ba q) 0 j t*f t=∑ t∈range 11,qm_product (ba p) 0 i (ba q) 0 j t*f t:=
    sum_subset (range_mono (by omega)) fun t _ h=>by rw [qm_product_eq_zero (by simp at h;omega),zero_mul]
  rw [mul_mul_mul_comm,pr,pr,gto_mul (add_pos (F.1 p hp).1 (F.1 q hq).1)]
  --> ⊢ (bo p k * bo q l * hermiteSum (ba p) (ax (bc p)) ![bx p k, bw p k, 0] (ba q) (ax (bc q)) ![bx q l, bw q l, 0] fun t => hermiteGauss (ba p + ba q) t (productCentre (ba p) (ax (bc p)) (ba q) (ax (bc q)) - x)) = …
  simp [hermiteSum,hgs,ax];simp only [e a.1 b.1,e a.2 b.2];simp only [mul_sum]
  rw [←sum_range_div_mod];exact sum_congr rfl fun _ _=>by ring
def RP (f g:Space→ℝ) := ∫ y,∫ z,f y*g z/‖y-z‖
lemma eri_eq (F:Up.Facts) {p q r s} (hp:p<MB) (hq:q<MB) (hr:r<MB) (hs:s<MB) : RP (bf p*bf q) (bf r*bf s)=eri p q r s := by
  have a:=add_pos (F.1 p hp).1 (F.1 q hq).1
  --> a : 0 < ba p + ba q
  have b:=add_pos (F.1 r hr).1 (F.1 s hs).1
  --> b : 0 < ba r + ba s
  have z (x y:ℝ):(if x=0 then 0 else x*y)=x*y:=by split_ifs with h <;> simp [h]
  have e t (h:t<21) (f:ℕ→ℝ):∑ i∈range (t+1),qm_gauss_coefficient t i 0*f i=kz t*f (t/2):=
    sum_eq_single_of_mem _ (by simp;omega) fun i hi n=>by rw [(F.2.2.1 t h i (mem_range.1 hi)).resolve_left n,zero_mul]
  simp only [RP,Pi.mul_apply,bf_mul F hp hq,bf_mul F hr hs,hgs]
  --> ⊢ ∫ (y : Space) (z : Space), ((∑ t ∈ range 121, HE p q t * hermiteGauss (ba p + ba q) ![t / 11, t % 11, 0] (productCentre (ba p) (ax (bc p)) (ba q) (ax (bc q)) - y)) * ∑ t ∈ range 121, HE r s t * hermiteGauss (ba r + ba s) ![t / 11, t % 11, 0] (productCentre (ba r) (ax (bc r)) (ba s) (ax (bc s)) - z)) / ‖y - z‖ = eri p q r s
  rw [repulsion_sum_sum _ _ _ _ (by intros;fun_prop) (by intros;/-> a✝ : j✝ ∈ range 121  ⊢ Rapid fun z => hermiteGauss (ba r + ba s) ![j✝ / 11, j✝ % 11, 0] … -/ fun_prop)]
  --> ⊢ ∑ i ∈ range 121, HE p q i * ∑ j ∈ range 121, HE r s j * ∫ (x : Space) (y : Space), hermiteGauss (ba p + ba q) ![i / 11, i % 11, 0] (… - x) * hermiteGauss (ba r + ba s) ![j / 11, j % 11, 0] (… - y) / ‖x - y‖ = eri p q r s
  simp only [eri,z];simp only [mul_sum]
  refine sum_congr rfl fun t ht=>sum_congr rfl fun u hu=>?_
  --> t : ℕ;  ht : t ∈ range 121;  u : ℕ;  hu : u ∈ range 121  ⊢ (long)
  rw [mem_range] at ht hu
  --> ht : t < 121;  hu : u < 121  ⊢ (long)
  rw [hermiteGauss_repulsion a b,hermiteCoulomb_eq_sum,boys_down (by omega)]
  have q0 x:qm_gauss_coefficient 0 0 x=1:=by rw [qm_gauss_coefficient];simp
  simp [q0,productCentre,ax,e (t/11+u/11) (by omega),e (t%11+u%11) (by omega)];ring
lemma ERI_eq (F:Up.Facts) {p q r s} (hp:p<MB) (hq:q<MB) (hr:r<MB) (hs:s<MB) : RP (bf p*bf q) (bf r*bf s)=ERI (min p q) (max p q) (min r s) (max r s) := by
  have e p q:bf (min p q)*bf (max p q)=bf p*bf q:=by rcases le_total p q with h|h <;> simp [h,mul_comm]
  rw [ERI,if_pos (by omega),←eri_eq F (by omega) (by omega) (by omega) (by omega),e,e]
def EE (f:ℕ→Space→ℝ) := ∑ i∈range 9,∑ j∈range 9,(2*RP (f i*f i) (f j*f j)-RP (f i*f j) (f j*f i))
def ED (f:ℕ→Space→ℝ) (z:Space×Space) := ∑ i∈range 9,∑ j∈range 9,(2*(f i z.1*f i z.1*(f j z.2*f j z.2)/‖z.1-z.2‖)-f i z.1*f j z.1*(f j z.2*f i z.2)/‖z.1-z.2‖)
lemma EDi {f:ℕ→Space→ℝ} (h:∀i,Trial (f i)) : Integrable (ED f) (volume.prod volume) ∧ EE f=∫ z,ED f z ∂volume.prod volume := by
  have I i j k l:Integrable (fun z:Space×Space=>f i z.1*f j z.1*(f k z.2*f l z.2)/‖z.1-z.2‖) (volume.prod volume):=
    (HermiteGaussian.integrable_pair (K:=fun x=>1/‖x-0‖) (ρ:=fun x=>f i x*f j x) (σ:=fun x=>f k x*f l x) (by fun_prop) (by fun_prop) (by fun_prop)).congr (.of_forall fun z=>by simp only [sub_zero];/-> i j k l : ℕ;  z : Space × Space  ⊢ 1 / ‖z.1 - z.2‖ * (f i z.1 * f j z.1 * (f k z.2 * f l z.2)) = f i z.1 * f j z.1 * (f k z.2 * f l z.2) / ‖z.1 - z.2‖ -/ ring)
  have K i j:=((I i i j j).const_mul 2).sub' (I i j j i)
  --> K : ∀ (i j : ℕ), Integrable (fun a => 2 * (f i a.1 * f i a.1 * (f j a.2 * f j a.2) / ‖a.1 - a.2‖) - f i a.1 * f j a.1 * (f j a.2 * f i a.2) / ‖a.1 - a.2‖) (volume.prod volume)
  have L i:=integrable_finsetSum (range 9) fun j _=>K i j
  --> L : ∀ (i : ℕ), Integrable (fun a => ∑ i_1 ∈ range 9, (2 * (f i a.1 * f i a.1 * (f i_1 a.2 * f i_1 a.2) / ‖a.1 - a.2‖) - f i a.1 * f i_1 a.1 * (f i_1 a.2 * f i a.2) / ‖a.1 - a.2‖)) (volume.prod volume)
  refine ⟨integrable_finsetSum _ fun i _=>L i,?_⟩
  --> ⊢ EE f = ∫ (z : Space × Space), ED f z ∂volume.prod volume
  unfold ED;rw [integral_finsetSum _ fun i _=>L i];refine sum_congr rfl fun i _=>?_
  --> i : ℕ;  x✝ : i ∈ range 9
  --> ⊢ ∑ j ∈ range 9, (2 * RP (f i * f i) (f j * f j) - RP (f i * f j) (f j * f i)) = ∫ (a : Space × Space), ∑ i_1 ∈ range 9, (2 * (f i a.1 * f i a.1 * (f i_1 a.2 * f i_1 a.2) / ‖a.1 - a.2‖) - f i a.1 * f i_1 a.1 * (f i_1 a.2 * f i a.2) / ‖a.1 - a.2‖) ∂volume.prod volume
  rw [integral_finsetSum _ fun j _=>K i j];refine sum_congr rfl fun j _=>?_
  --> j : ℕ;  x✝ : j ∈ range 9
  --> ⊢ 2 * RP (f i * f i) (f j * f j) - RP (f i * f j) (f j * f i) = ∫ (a : Space × Space), 2 * (f i a.1 * f i a.1 * (f j a.2 * f j a.2) / ‖a.1 - a.2‖) - f i a.1 * f j a.1 * (f j a.2 * f i a.2) / ‖a.1 - a.2‖ ∂volume.prod volume
  rw [integral_sub ((I ..).const_mul 2) (I ..),integral_const_mul,integral_prod _ (I ..),integral_prod _ (I ..)];/-> ⊢ … = (2 * ∫ (x : Space) (y : Space), f i (x, y).1 * f i (x, y).1 * (f j (x, y).2 * f j (x, y).2) / ‖(x, y).1 - (x, y).2‖) - ∫ (x : Space) (y : Space), f i (x, y).1 * f j (x, y).1 * (f j (x, y).2 * f i (x, y).2) / ‖(x, y).1 - (x, y).2‖ -/ rfl
lemma ED0 (f z) : 0≤ED f z := by
  have:ED f z=(2*((∑ i∈range 9,f i z.1^2)*∑ i∈range 9,f i z.2^2)-(∑ i∈range 9,f i z.1*f i z.2)^2)/‖z.1-z.2‖:=by
    rw [sq,sum_mul_sum,sum_mul_sum];simp only [mul_sum,←sum_sub_distrib,sum_div];/-> ⊢ ED f z = ∑ x ∈ range 9, ∑ i ∈ range 9, (2 * (f x z.1 ^ 2 * f i z.2 ^ 2) - f x z.1 * f x z.2 * (f i z.1 * f i z.2)) / ‖z.1 - z.2‖ -/ exact sum_congr rfl fun _ _=>sum_congr rfl fun _ _=>by ring
  rw [this];apply div_nonneg _ (norm_nonneg _)
  --> ⊢ 0 ≤ 2 * ((∑ i ∈ range 9, f i z.1 ^ 2) * ∑ i ∈ range 9, f i z.2 ^ 2) - (∑ i ∈ range 9, f i z.1 * f i z.2) ^ 2
  nlinarith [sum_mul_sq_le_sq_mul_sq (range 9) (f · z.1) (f · z.2)]
lemma cut_le {f g:Space→ℝ} (hf:Trial f) (hg:Trial g) (e:g=region.indicator f) : form₁ vn g g+18/2.2*(∫ x,g x*g x)≤HH f f := by
  have A k:∫ x,pd (unit k) g x*pd (unit k) g x=∫ x in region,pd (unit k) f x*pd (unit k) f x:=by
    rw [←integral_indicator reg_o.measurableSet];apply integral_congr_ae
    --> ⊢ (fun a => pd (unit k) g a * pd (unit k) g a) =ᵐ[volume] region.indicator fun x => pd (unit k) f x * pd (unit k) f x
    filter_upwards [reg_ae] with x h
    --> x : Space;  h : x ∈ region ∨ 2.2 ^ 2 < x.ofLp 0 ^ 2 + x.ofLp 1 ^ 2
    --> ⊢ pd (unit k) g x * pd (unit k) g x = region.indicator (fun x => pd (unit k) f x * pd (unit k) f x) x
    obtain h|h:=h
    --> h : x ∈ region
    · have:g=ᶠ[nhds x] f:=by filter_upwards [reg_o.mem_nhds h] with y k;/-> y : Space;  k : y ∈ region  ⊢ g y = f y -/ simp [e,k]
      simp [h,pd,this.fderiv_eq]
    --> h : 2.2 ^ 2 < x.ofLp 0 ^ 2 + x.ofLp 1 ^ 2
    · have:g=ᶠ[nhds x] fun _=>0:=by
        filter_upwards [(isOpen_lt continuous_const (g:=fun x:Space=>x 0^2+x 1^2) (by fun_prop)).mem_nhds h] with y k
        --> y : Space;  k : 2.2 ^ 2 < y.ofLp 0 ^ 2 + y.ofLp 1 ^ 2  ⊢ g y = 0
        simp [e,show y∉region from lt_asymm (α:=ℝ) k]
      --> this : g =ᶠ[nhds x] fun x => 0
      simp [show x∉region from h.not_gt,pd,this.fderiv_eq]
  have B:∫ x,(vn x*(g x*g x)+18/2.2*(g x*g x))≤∫ x,(vn x*(f x*f x)+18/2.2*(f x*f x)):=by
    refine integral_mono (by fun_prop) (by fun_prop) fun x=>?_
    --> x : Space
    --> ⊢ vn x * (g x * g x) + 18 / 2.2 * (g x * g x) ≤ vn x * (f x * f x) + 18 / 2.2 * (f x * f x)
    by_cases h:x∈region <;> simp [e,h]
    --> h : x ∉ region  ⊢ 0 ≤ vn x * (f x * f x) + 18 / 2.2 * (f x * f x)
    have:-vn x≤18/2.2:=by
      rw [vn,neg_neg,nuc_sum,←nZs,sum_div];refine sum_le_sum fun a _=>div_le_div_of_nonneg_left (nZ0 a) (by norm_num) (le_of_sq_le_sq ?_ (norm_nonneg _))
      --> a : ℕ;  x✝ : a ∈ range 5  ⊢ 2.2 ^ 2 ≤ ‖x - (nZ a, ax (nC a)).2‖ ^ 2
      rw [dax];/-> ⊢ 2.2 ^ 2 ≤ x.ofLp 0 ^ 2 + x.ofLp 1 ^ 2 + (x.ofLp 2 - nC a) ^ 2 -/ exact le_add_of_le_of_nonneg (not_lt.1 h) (sq_nonneg _)
    nlinarith [mul_self_nonneg (f x)]
  simp (disch:=fun_prop) only [integral_add,integral_const_mul] at B
  --> B : (∫ (a : Space), vn a * (g a * g a)) + 18 / 2.2 * ∫ (a : Space), g a * g a ≤ (∫ (a : Space), vn a * (f a * f a)) + 18 / 2.2 * ∫ (a : Space), f a * f a
  simp only [form₁_eq vnW hg hg,A,HH,←sum_div];/-> ⊢ ((∑ i, ∫ (x : Space) in region, pd (unit i) f x * pd (unit i) f x) / 2 + ∫ (x : Space), vn x * (g x * g x)) + 18 / 2.2 * ∫ (x : Space), g x * g x ≤ ((∑ k, ∫ (x : Space) in region, pd (unit k) f x * pd (unit k) f x) / 2 + ∫ (x : Space), vn x * (f x * f x)) + 18 / 2.2 * ∫ (x : Space), f x * f x -/ linarith
def Shape (p:ℕ) := bx p 1=bx p 0+2 ∧ bx p 2=bx p 0 ∧ bx p 3=bx p 0+4 ∧ bx p 4=bx p 0+2 ∧ bx p 5=bx p 0 ∧ bw p 1=bw p 0 ∧ bw p 2=bw p 0+2 ∧ bw p 3=bw p 0 ∧ bw p 4=bw p 0+2 ∧ bw p 5=bw p 0+4
lemma cutT {p} (h:0<ba p) (s:Shape p) : Trial (region.indicator (bf p)) := by
  have t:=prT h 0
  --> t : Trial (pr p 0)
  have e x:bf p x=(2.2^2-(x 0^2+x 1^2))*(1+bl p*(x 0^2+x 1^2))*pr p 0 x:=by
    unfold Shape at s;simp [bf,sum_range_succ,pr,gto,Fin.prod_univ_three,s,bo,ax];/-> s : bx p 1 = bx p 0 + 2 ∧ bx p 2 = bx p 0 ∧ bx p 3 = bx p 0 + 4 ∧ bx p 4 = bx p 0 + 2 ∧ bx p 5 = bx p 0 ∧ bw p 1 = bw p 0 ∧ bw p 2 = bw p 0 + 2 ∧ bw p 3 = bw p 0 ∧ bw p 4 = bw p 0 + 2 ∧ bw p 5 = bw p 0 + 4  ⊢ (long) -/ ring
  have:region.indicator (bf p)=fun x=>max 0 (2.2^2-(x 0^2+x 1^2))*(1+bl p*(x 0^2+x 1^2))*pr p 0 x:=by
    ext x;by_cases k:x∈region
    --> x : Space;  k : x ∈ region  ⊢ region.indicator (bf p) x = …
    · rw [Set.indicator_of_mem k,e,max_eq_right (sub_nonneg.2 (le_of_lt k))]
    --> x : Space;  k : x ∉ region  ⊢ region.indicator (bf p) x = …
    · rw [max_eq_left (sub_nonpos.2 (not_lt.1 k))];/-> ⊢ region.indicator (bf p) x = 0 * (1 + bl p * (x.ofLp 0 ^ 2 + x.ofLp 1 ^ 2)) * pr p 0 x -/ simp [k]
  rw [this];/-> ⊢ Trial fun x => max 0 (2.2 ^ 2 - (x.ofLp 0 ^ 2 + x.ofLp 1 ^ 2)) * (1 + bl p * (x.ofLp 0 ^ 2 + x.ofLp 1 ^ 2)) * pr p 0 x -/ fun_prop
lemma upper (F:Up.Facts) (sh:∀p<MB,Shape p) : Regular ((molecule 18 9 nuclei).confine region) ∧ quantity<upb := by
  have P p h:=(F.1 p h).1
  --> P : ∀ p < MB, 0 < ba p
  let b p:=region.indicator (bf p)
  have bT p h:Trial (b p):=cutT (P p h) (sh p h)
  have fT p h:=bfT (P p h)
  --> fT : ∀ p < MB, Trial (bf p)
  have O:Orbitals 9 (combine MB b GU):=by
    refine orbitals_of_gramSchmidt bT Sin CC GW (fun p hp q hq=>?_) (fun j _ i _=>by rw [GW];try simp only [Finset.sum_range]) (fun i p=>by rw [GU];try simp only [Finset.sum_range]) F.2.1
    --> p : ℕ;  hp : p < MB;  q : ℕ;  hq : q < MB  ⊢ ∫ (y : Space), b p y * b q y = Sin p q
    trans ∫ x in region,bf p x*bf q x
    --> ⊢ ∫ (y : Space), b p y * b q y = ∫ (x : Space) in region, bf p x * bf q x
    · rw [←integral_indicator reg_o.measurableSet,Set.indicator_mul]
    --> ⊢ ∫ (x : Space) in region, bf p x * bf q x = Sin p q
    have:=prT (P p hp);have:=prT (P q hq)
    --> this✝ : ∀ (k : ℕ), Trial (pr p k);  this : ∀ (k : ℕ), Trial (pr q k)
    unfold bf;rw [integral_sum_mul_sum _ _ _ _ fun _ _ _ _=>Integrable.restrict (by fun_prop)]
    --> ⊢ ∑ i ∈ range 6, ∑ j ∈ range 6, (bo p i * ∫ (x : Space) in region, pr p i x * pr q j x) * bo q j = Sin p q
    simp only [pr,ins_eq (P p hp) (P q hq)];/-> ⊢ ∑ x ∈ range 6, ∑ x_1 ∈ range 6, bo p x * ins p q (![bx p x, bw p x, 0] 0 + ![bx q x_1, bw q x_1, 0] 0) (![bx p x, bw p x, 0] 1 + ![bx q x_1, bw q x_1, 0] 1) (![bx p x, bw p x, 0] 2) (![bx q x_1, bw q x_1, 0] 2) * bo q x_1 = Sin p q -/ rfl
  let g:=combine MB b GU
  let f:=combine MB bf GU
  have tg i:Trial (g i):=(HHs Trial.zero bT _).1
  have tf i:Trial (f i):=(HHs Trial.zero fT _).1
  have e i:g i=region.indicator (f i):=by ext x;/-> x : Space  ⊢ g i x = region.indicator (f i) x -/ by_cases h:x∈region <;> simp [g,f,combine,b,h]
  obtain ⟨t,pa,no⟩:=occupy_spec (N:=18) (α:=g) (β:=g) O O rfl
  --> t : Trial (occupy 18 9 g g);  pa : Pauli 9 (occupy 18 9 g g)
  --> no : ∫ (x : Config 18), occupy 18 9 g g x ^ 2 = 1
  have ad:=admits_confined (region:=region) t pa (by
    --> ⊢ ∀ (x : Config 18), occupy 18 9 g g x ≠ 0 → ∀ (i : Fin 18), x i ∈ region
    intro x h i;by_contra k;apply h
    --> x : Config 18;  h : occupy 18 9 g g x ≠ 0;  i : Fin 18;  k : x i ∉ region  ⊢ occupy 18 9 g g x = 0
    rw [occupy,slater,Matrix.det_eq_zero_of_row_eq_zero i,zero_div]
    --> ⊢ ∀ (j : Fin 18), Matrix.of (fun i k => sameSpin 9 i k * (if ↑k < 9 then g ↑k else g (↑k - 9)) (x i)) i j = 0
    intro j;/-> j : Fin 18 -/ simp [ite_apply,e,k])
  --> ad : Admits (fun φ => Pauli 9 φ ∧ ∀ (x : Config 18), φ x ≠ 0 → ∀ (i : Fin 18), x i ∈ region) (occupy 18 9 g g)
  have R:Regular ((molecule 18 9 nuclei).confine region):=(regular_molecule ..).restrict ad (by rw [no];simp) (by
    --> ⊢ ∀ (t : ℝ) (f g : Config 18 → ℝ), Test f → Test g → (∀ (x : Fin 18 → Space), f x ≠ 0 → ∀ (i : Fin 18), x i ∈ region) → (∀ (x : Fin 18 → Space), g x ≠ 0 → ∀ (i : Fin 18), x i ∈ region) → ∀ (x : Fin 18 → Space), (fun x => t * f x + g x) x ≠ 0 → ∀ (i : Fin 18), x i ∈ region
    intro t u v _ _ a b x h;by_cases k:u x=0
    --> bT : ∀ p < MB, Trial (b✝ p);  O : Orbitals 9 (combine MB b✝ GU);  t : ℝ;  u v : Config 18 → ℝ
    --> a✝¹ : Test u;  a✝ : Test v;  a : ∀ (x : Fin 18 → Space), u x ≠ 0 → ∀ (i : Fin 18), x i ∈ region
    --> b : ∀ (x : Fin 18 → Space), v x ≠ 0 → ∀ (i : Fin 18), x i ∈ region;  x : Fin 18 → Space
    --> h : (fun x => t * u x + v x) x ≠ 0;  k : u x = 0
    · exact b x (by simpa [k] using h)
    --> bT : ∀ p < MB, Trial (b✝ p);  O : Orbitals 9 (combine MB b✝ GU);  t : ℝ;  u v : Config 18 → ℝ
    --> a✝¹ : Test u;  a✝ : Test v;  a : ∀ (x : Fin 18 → Space), u x ≠ 0 → ∀ (i : Fin 18), x i ∈ region
    --> b : ∀ (x : Fin 18 → Space), v x ≠ 0 → ∀ (i : Fin 18), x i ∈ region;  x : Fin 18 → Space
    --> h : (fun x => t * u x + v x) x ≠ 0;  k : ¬u x = 0
    · exact a x k)
  refine ⟨R,R.groundEnergy_lt ad ?_⟩
  --> ⊢ ….energy (occupy 18 9 g g) < upb * ∫ (x : Config 18), occupy 18 9 g g x ^ 2
  have el:Elements (form (molecule 18 9 nuclei)) (nuclearRepulsion nuclei) (form₁ vn) RP:=elements_molecule ..
  rw [no];show (molecule 18 9 nuclei).energy _<_
  --> ⊢ (molecule 18 9 nuclei).energy (occupy 18 9 g g) < upb * 1
  rw [←form_self,el.single (α:=g) (β:=g) O O rfl,nuc_rep]
  --> ⊢ ENN + ∑ i ∈ range 9, form₁ vn (g i) (g i) + ∑ i ∈ range 9, form₁ vn (g i) (g i) + (∑ i ∈ range 9, ∑ j ∈ range 9, (RP (g i * g i) (g j * g j) - RP (g i * g j) (g j * g i)) + ∑ i ∈ range 9, ∑ j ∈ range 9, (RP (g i * g i) (g j * g j) - RP (g i * g j) (g j * g i)) + ∑ i ∈ range 9, ∑ j ∈ range 9, RP (g i * g i) (g j * g j) + ∑ i ∈ range 9, ∑ j ∈ range 9, RP (g i * g i) (g j * g j)) / 2 < upb * 1
  have A:∑ i∈range 9,form₁ vn (g i) (g i)≤∑ i∈range 9,(∑ p∈range MB,∑ q∈range MB,GU i p*Hin p q*GU i q-18/2.2):=by
    refine sum_le_sum fun i hi=>?_
    --> i : ℕ;  hi : i ∈ range 9
    --> ⊢ form₁ vn (g i) (g i) ≤ ∑ p ∈ range MB, ∑ q ∈ range MB, GU i p * Hin p q * GU i q - 18 / 2.2
    have c:=cut_le (tf i) (tg i) (e i)
    --> c : form₁ vn (g i) (g i) + 18 / 2.2 * ∫ (x : Space), g i x * g i x ≤ HH (f i) (f i)
    rw [mem_range] at hi
    --> hi : i < 9
    rw [O.overlap i hi i hi,if_pos rfl,mul_one] at c
    --> c : form₁ vn (g i) (g i) + 18 / 2.2 ≤ HH (f i) (f i)
    refine le_sub_iff_add_le.2 (c.trans_eq ((HHss fT fT _ _).trans (sum_congr rfl fun p hp=>sum_congr rfl fun q hq=>?_)))
    --> p : ℕ;  hp : p ∈ range MB;  q : ℕ;  hq : q ∈ range MB
    --> ⊢ GU i p * HH (bf p) (bf q) * GU i q = GU i p * Hin p q * GU i q
    rw [mem_range] at hp hq
    --> hp : p < MB;  hq : q < MB
    unfold bf;rw [HHss (fun k _=>prT (P p hp) k) (fun k _=>prT (P q hq) k)];/-> ⊢ (GU i p * ∑ i ∈ range 6, ∑ j ∈ range 6, bo p i * HH (pr p i) (pr q j) * bo q j) * GU i q = GU i p * Hin p q * GU i q -/ simp only [hpr_eq (P p hp) (P q hq),Hin]
  have B:EE g≤EE f:=by
    rw [(EDi tg).2,(EDi tf).2];refine integral_mono (EDi tg).1 (EDi tf).1 fun z=>?_
    --> z : Space × Space  ⊢ ED g z ≤ ED f z
    by_cases a:z.1∈region
    --> a : z.1 ∈ region
    · by_cases b:z.2∈region
      --> bT : ∀ p < MB, Trial (b✝ p);  O : Orbitals 9 (combine MB b✝ GU);  b : z.2 ∈ region
      · simp [ED,e,a,b]
      --> bT : ∀ p < MB, Trial (b✝ p);  O : Orbitals 9 (combine MB b✝ GU);  b : z.2 ∉ region
      · exact le_trans (by simp [ED,e,b]) (ED0 f z)
    --> a : z.1 ∉ region
    · exact le_trans (by simp [ED,e,a]) (ED0 f z)
  have C:EE f=∑ p∈range MB,∑ q∈range MB,∑ r∈range MB,∑ s∈range MB,(2*DP p q*DP r s-DP p s*DP q r)*ERI (min p q) (max p q) (min r s) (max r s):=by
    simp only [EE,f,el.two_combine fT,mul_sum,←sum_sub_distrib,sum_comm (s:=range 9) (t:=range MB)]
    --> ⊢ ∑ x ∈ range MB, ∑ x_1 ∈ range MB, ∑ x_2 ∈ range MB, ∑ y ∈ range MB, ∑ x_3 ∈ range 9, ∑ x_4 ∈ range 9, (2 * (GU x_3 x * GU x_3 x_1 * RP (bf x * bf x_1) (bf x_2 * bf y) * (GU x_4 x_2 * GU x_4 y)) - GU x_3 x * GU x_4 x_1 * RP (bf x * bf x_1) (bf x_2 * bf y) * (GU x_4 x_2 * GU x_3 y)) = …
    refine sum_congr rfl fun p hp=>sum_congr rfl fun q hq=>sum_congr rfl fun r hr=>sum_congr rfl fun s hs=>?_
    --> p : ℕ;  hp : p ∈ range MB;  q : ℕ;  hq : q ∈ range MB;  r : ℕ;  hr : r ∈ range MB;  s : ℕ
    --> hs : s ∈ range MB
    --> ⊢ ∑ x ∈ range 9, ∑ x_1 ∈ range 9, (2 * (GU x p * GU x q * RP (bf p * bf q) (bf r * bf s) * (GU x_1 r * GU x_1 s)) - GU x p * GU x_1 q * RP (bf p * bf q) (bf r * bf s) * (GU x_1 r * GU x s)) = …
    rw [mem_range] at hp hq hr hs
    --> hp : p < MB;  hq : q < MB;  hr : r < MB;  hs : s < MB
    rw [ERI_eq F hp hq hr hs,mul_assoc 2];simp only [DP,sum_mul_sum];simp only [mul_sum,←sum_sub_distrib,sum_mul]
    --> ⊢ ∑ x ∈ range 9, ∑ x_1 ∈ range 9, (2 * (GU x p * GU x q * … * (GU x_1 r * GU x_1 s)) - GU x p * GU x_1 q * ERI (min p q) (max p q) (min r s) (max r s) * (GU x_1 r * GU x s)) = ∑ x ∈ range 9, ∑ i ∈ range 9, (2 * (GU x p * GU x q * (GU i r * GU i s)) - GU x p * GU x s * (GU i q * GU i r)) * ERI (min p q) (max p q) (min r s) (max r s)
    exact sum_congr rfl fun _ _=>sum_congr rfl fun _ _=>by ring
  have D:=F.2.2.2
  --> D : ENN + 2 * ∑ i ∈ range 9, (∑ p ∈ range MB, ∑ q ∈ range MB, GU i p * Hin p q * GU i q - 18 / 2.2) + ∑ p ∈ range MB, ∑ q ∈ range MB, ∑ r ∈ range MB, ∑ s ∈ range MB, (2 * DP p q * DP r s - DP p s * DP q r) * ERI (min p q) (max p q) (min r s) (max r s) < upb ∧ True
  rw [C] at B;simp only [EE,sum_sub_distrib,←mul_sum] at B ⊢
  --> B : 2 * ∑ i ∈ range 9, ∑ i_1 ∈ range 9, RP (g i * g i) (g i_1 * g i_1) - ∑ x ∈ range 9, ∑ x_1 ∈ range 9, RP (g x * g x_1) (g x_1 * g x) ≤ ∑ p ∈ range MB, ∑ q ∈ range MB, ∑ r ∈ range MB, ∑ s ∈ range MB, (2 * DP p q * DP r s - DP p s * DP q r) * ERI (min p q) (max p q) (min r s) (max r s)
  --> ⊢ … + (∑ x ∈ range 9, ∑ x_1 ∈ range 9, RP (g x * g x) (g x_1 * g x_1) - ∑ x ∈ range 9, ∑ x_1 ∈ range 9, RP (g x * g x_1) (g x_1 * g x) + (∑ x ∈ range 9, ∑ x_1 ∈ range 9, RP (g x * g x) (g x_1 * g x_1) - ∑ x ∈ range 9, ∑ x_1 ∈ range 9, RP (g x * g x_1) (g x_1 * g x)) + … + …) / 2 < upb * 1
  linarith
end
end

-- Module Asm
section
open QM Numerics Finset Real
noncomputable section
def chi (x:Space) : ℝ := if x 2∈Set.Ioc (zz 0) (zz nz) then 0 else 1
@[fun_prop] lemma chiS : Slow chi := .of_bounded (Measurable.ite (measurableSet_Ioc.preimage (f:=fun x:Space=>x 2) (by fun_prop)) measurable_const measurable_const) 1 fun x=>by unfold chi;/-> ⊢ |if x.ofLp 2 ∈ Set.Ioc (zz 0) (zz nz) then 0 else 1| ≤ 1 -/ split_ifs <;> simp
lemma one_body (F:Lo.Facts) {u:Space→ℝ} (hu:Test u) (wall:∀x∉region,u x=0) : 0≤0.4999*(∫ x,gradSq u x)+(∫ x,VV x*u x^2)+∑ a,∑ k∈range 7,(∫ x,orb a k x*u x)^2 := by
  have A:=inner_le F hu wall
  --> A : 0 ≤ (∫ (x : Space), glue (fun x x_1 x_2 => 0.4999 * gradSq u x_2 + VV x_2 * u x_2 ^ 2) x) + ∑ a, ∑ k ∈ range 7, (∫ (x : Space), orb a k x * u x) ^ 2
  obtain ⟨r0,r1,z0,z1,rh⟩:=F.2.2.2.1
  --> r0 : rr 0 = 0;  r1 : 2.2 < rr nr;  z0 : zz (nz + 1 + 0) < -1005;  z1 : 1005 < zz (nz + 1 + 199)
  --> rh : rho < 7e-2
  have B:=barta (e:=unit) (F:=fun k x=>chi x*![0.2,0.2,0] k*x k) (F':=fun k x=>chi x*![0.2,0.2,0] k) (w:=fun _=>chi) (V:=fun x=>chi x*(0.4-0.04*(x 0^2+x 1^2))) hu (fun k=>.of_lines (by fun_prop) (by fun_prop) (.of_forall fun x=>by
    --> k : Fin 3;  x : Space
    --> ⊢ (Continuous fun t => chi (x + t • unit k) * ![0.2, 0.2, 0] k * (x + t • unit k).ofLp k) ∧ {t | ¬HasDerivAt (fun t => chi (x + t • unit k) * ![0.2, 0.2, 0] k * (x + t • unit k).ofLp k) (chi (x + t • unit k) * ![0.2, 0.2, 0] k) t}.Countable
    have d t:HasDerivAt (fun t:ℝ=>chi (x+t•unit k)*![0.2,0.2,0] k*(x+t•unit k) k) (chi (x+t•unit k)*![0.2,0.2,0] k) t:=by
      have h:=((hasDerivAt_id' t).const_add (x k)).const_mul (chi x*![0.2,0.2,0] k)
      --> h : HasDerivAt (fun y => chi x * ![0.2, 0.2, 0] k * (x.ofLp k + y)) (chi x * ![0.2, 0.2, 0] k * 1) t
      have e (s:ℝ):chi (x+s•unit k)*![0.2,0.2,0] k=chi x*![0.2,0.2,0] k:=by fin_cases k <;> simp [chi,unit]
      simp only [e];/-> ⊢ HasDerivAt (fun t => chi x * ![0.2, 0.2, 0] k * (x + t • unit k).ofLp k) (chi x * ![0.2, 0.2, 0] k) t -/ simpa [unit] using h
    exact ⟨dcont d,Set.countable_empty.mono fun t h=>h (d t)⟩)) (fun _=>by fun_prop) (by fun_prop) (.of_forall fun x=>by
      --> x : Space
      --> ⊢ (∀ (k : Fin 3), 0 ≤ chi x ∧ (chi x = 0 → chi x * ![0.2, 0.2, 0] k * x.ofLp k = 0)) ∧ chi x * (0.4 - 4e-2 * (x.ofLp 0 ^ 2 + x.ofLp 1 ^ 2)) ≤ ∑ k, (chi x * ![0.2, 0.2, 0] k - (chi x * ![0.2, 0.2, 0] k * x.ofLp k) ^ 2 / chi x)
      unfold chi;split_ifs <;> simp [Fin.sum_univ_three];/-> h✝ : x.ofLp 2 ∉ Set.Ioc (zz 0) (zz nz)  ⊢ 0.4 ≤ 0.2 + 0.2 - ((0.2 * x.ofLp 0) ^ 2 + (0.2 * x.ofLp 1) ^ 2) + 4e-2 * (x.ofLp 0 ^ 2 + x.ofLp 1 ^ 2) -/ linarith)
  --> B : ∫ (x : Space), chi x * (0.4 - 4e-2 * (x.ofLp 0 ^ 2 + x.ofLp 1 ^ 2)) * u x ^ 2 ≤ ∫ (x : Space), ∑ k, chi x * pd (unit k) u x ^ 2
  simp only [←mul_sum,←gradSq.eq_1] at B
  --> B : … ≤ ∫ (x : Space), chi x * gradSq u x
  have gr:Rapid (gradSq u):=by unfold gradSq;/-> ⊢ Rapid fun x => ∑ k, pd (unit k) u x ^ 2 -/ fun_prop
  have I:Integrable (glue fun _ _ x=>0.4999*gradSq u x+VV x*u x^2):=integrable_finsetSum _ fun j _=>integrable_finsetSum _ fun i _=>Integrable.indicator (by fun_prop) (CLm j i)
  --> I : Integrable (glue fun x x_1 x_2 => 0.4999 * gradSq u x_2 + VV x_2 * u x_2 ^ 2) volume
  have C:∫ x,(glue (fun _ _ x=>0.4999*gradSq u x+VV x*u x^2) x+0.4999*(chi x*gradSq u x-chi x*(0.4-0.04*(x 0^2+x 1^2))*u x^2))≤∫ x,(0.4999*gradSq u x+VV x*u x^2):=by
    refine integral_mono_ae (I.add (by fun_prop)) (by fun_prop) ?_
    --> ⊢ (fun x => …) ≤ᵐ[volume] fun x => …
    filter_upwards [off_axis] with x ox
    --> x : Space;  ox : 0 < √(x.ofLp 0 ^ 2 + x.ofLp 1 ^ 2)
    --> ⊢ glue (fun x x_1 x_2 => 0.4999 * gradSq u x_2 + VV x_2 * u x_2 ^ 2) x + 0.4999 * (chi x * gradSq u x - chi x * (0.4 - 4e-2 * (x.ofLp 0 ^ 2 + x.ofLp 1 ^ 2)) * u x ^ 2) ≤ 0.4999 * gradSq u x + VV x * u x ^ 2
    have g0:0≤gradSq u x:=by unfold gradSq;/-> ⊢ 0 ≤ ∑ k, pd (unit k) u x ^ 2 -/ positivity
    by_cases h:∃j∈range nz,∃i∈range nr,x∈CL j i
    --> h : ∃ j ∈ range nz, ∃ i ∈ range nr, x ∈ CL j i
    · obtain ⟨j,hj,i,hi,h⟩:=h
      --> j : ℕ;  hj : j ∈ range nz;  i : ℕ;  hi : i ∈ range nr;  h : x ∈ CL j i
      have m (i k:ℕ) (l:i≤k):k≤nz→zz i≤zz k:=by
        induction k,l using Nat.le_induction with
        --> ⊢ i ≤ nz → zz i ≤ zz i
        | base => simp
        --> ih : k ≤ nz → zz i ≤ zz k  ⊢ k + 1 ≤ nz → zz i ≤ zz (k + 1)
        | succ k _ ih => exact fun l=>(ih (by omega)).trans (F.2.1 k l).le
      have:chi x=0:=if_pos ⟨(m 0 j (by omega) (mem_range.1 hj).le).trans_lt h.2.1,h.2.2.trans (m _ _ (mem_range.1 hj) le_rfl)⟩
      simp [glue_eq F hj hi h,this]
    --> h : ¬∃ j ∈ range nz, ∃ i ∈ range nr, x ∈ CL j i
    rw [glue,sum_eq_zero fun j hj=>sum_eq_zero fun i hi=>Set.indicator_of_notMem (fun k=>h ⟨j,hj,i,hi,k⟩) _]
    --> ⊢ 0 + 0.4999 * (chi x * gradSq u x - chi x * (0.4 - 4e-2 * (x.ofLp 0 ^ 2 + x.ofLp 1 ^ 2)) * u x ^ 2) ≤ 0.4999 * gradSq u x + VV x * u x ^ 2
    by_cases r:x∈region
    swap
    --> r : x ∉ region
    · rw [wall x r,chi];/-> ⊢ 0 + 0.4999 * ((if x.ofLp 2 ∈ Set.Ioc (zz 0) (zz nz) then 0 else 1) * gradSq u x - (if x.ofLp 2 ∈ Set.Ioc (zz 0) (zz nz) then 0 else 1) * … * 0 ^ 2) ≤ 0.4999 * gradSq u x + VV x * 0 ^ 2 -/ split_ifs <;> linarith
    --> r : x ∈ region
    change x 0^2+x 1^2<2.2^2 at r
    rw [chi];split_ifs with z
    --> z : x.ofLp 2 ∈ Set.Ioc (zz 0) (zz nz)  ⊢ 0 + 0.4999 * (0 * gradSq u x - 0 * … * u x ^ 2) ≤ …
    · obtain ⟨j,hj,a⟩:=exi z.1 _ z.2
      --> j : ℕ;  hj : j ∈ range nz;  a : x.ofLp 2 ∈ Set.Ioc (zz j) (zz (j + 1))
      obtain ⟨i,hi,b⟩:=exi (r0.trans_lt ox) nr ((sqrt_le_iff.2 ⟨by norm_num,r.le⟩).trans r1.le)
      --> i : ℕ;  hi : i ∈ range nr;  b : √(x.ofLp 0 ^ 2 + x.ofLp 1 ^ 2) ∈ Set.Ioc (rr i) (rr (i + 1))
      exact (h ⟨j,hj,i,hi,b,a⟩).elim
    --> z : x.ofLp 2 ∉ Set.Ioc (zz 0) (zz nz)  ⊢ 0 + 0.4999 * (1 * gradSq u x - 1 * … * u x ^ 2) ≤ …
    by_cases far:x 2∈Set.Ioc (zz (nz+1+0)) (zz (nz+1+199))
    --> far : x.ofLp 2 ∈ Set.Ioc (zz (nz + 1 + 0)) (zz (nz + 1 + 199))
    · obtain ⟨l,hl,a⟩:=exi (r:=fun l=>zz (nz+1+l)) far.1 199 far.2
      --> l : ℕ;  hl : l ∈ range 199;  a : x.ofLp 2 ∈ Set.Ioc (zz (nz + 1 + l)) (zz (nz + 1 + (l + 1)))
      have b:=(F.2.2.2.2.2.2.2.2.2.1 l (mem_range.1 hl)).resolve_left fun k=>z ⟨k.1.trans_lt a.1,a.2.trans k.2⟩
      --> b : -0.103 < aff 0 (nz + 1 + l) 0 0 2.2 (zz (nz + 1 + l)) (zz (nz + 1 + (l + 1))) - osc (nz + 1 + l) 0 0 2.2 (zz (nz + 1 + l)) (zz (nz + 1 + (l + 1)))
      let y:ℂ:=⟨x 0,x 1⟩
      have e:cyl y.arg ‖y‖ (x 2)=x:=by ext k;/-> k : Fin 3  ⊢ (cyl y.arg ‖y‖ (x.ofLp 2)).ofLp k = x.ofLp k -/ fin_cases k <;> simp [y]
      have n:‖y‖≤2.2:=by rw [Complex.norm_eq_sqrt_sq_add_sq];/-> ⊢ √(y.re ^ 2 + y.im ^ 2) ≤ 2.2 -/ exact sqrt_le_iff.2 ⟨by norm_num,r.le⟩
      obtain ⟨c,d⟩:=aff_le F (nz+1+l) 0 y.arg le_rfl ⟨norm_nonneg y,n⟩ ⟨a.1.le,a.2⟩
      --> c : aff 0 (nz + 1 + l) 0 0 2.2 (zz (nz + 1 + l)) (zz (nz + 1 + (l + 1))) + lin (nz + 1 + l) 0 0 2.2 (zz (nz + 1 + l)) (zz (nz + 1 + (l + 1))) ‖y‖ (x.ofLp 2) ≤ VV (cyl y.arg ‖y‖ (x.ofLp 2))
      --> d : |lin (nz + 1 + l) 0 0 2.2 (zz (nz + 1 + l)) (zz (nz + 1 + (l + 1))) ‖y‖ (x.ofLp 2)| ≤ osc (nz + 1 + l) 0 0 2.2 (zz (nz + 1 + l)) (zz (nz + 1 + (l + 1)))
      rw [e] at c
      --> c : aff 0 (nz + 1 + l) 0 0 2.2 (zz (nz + 1 + l)) (zz (nz + 1 + (l + 1))) + lin (nz + 1 + l) 0 0 2.2 (zz (nz + 1 + l)) (zz (nz + 1 + (l + 1))) ‖y‖ (x.ofLp 2) ≤ VV x
      have v:0.4999*(0.04*(x 0^2+x 1^2)-0.4)≤VV x:=by linarith only [b,c,(abs_le.1 d).1,r]
      linear_combination u x^2*v
    --> far : x.ofLp 2 ∉ Set.Ioc (zz (nz + 1 + 0)) (zz (nz + 1 + 199))
    have a:=onm_ge 1000 x 1000 le_rfl
    --> a : ons (wid 1000) x ≤ onm 1000 x
    have b:0≤∑ a∈range nq,qq a*softCoulomb (1/√(wid 1000+qv a)) ‖x-ax (qc a)‖:=sum_nonneg fun a h=>mul_nonneg (F.2.2.1 a (mem_range.1 h)).1 (softCoulomb_nonneg (by positivity) _)
    have c:∑ k∈range 5,nZ k*cap ‖x-ax (nC k)‖≤18*(1/1000):=by
      rw [←nZs,sum_mul];refine sum_le_sum fun k _=>mul_le_mul_of_nonneg_left (one_div_le_one_div_of_le (by norm_num) (le_max_of_le_left (le_of_sq_le_sq ?_ (norm_nonneg _)))) (nZ0 k)
      --> k : ℕ;  x✝ : k ∈ range 5  ⊢ 1000 ^ 2 ≤ ‖x - ax (nC k)‖ ^ 2
      have n:-5≤nC k ∧ nC k≤5:=by unfold nC;/-> ⊢ (-5 ≤ if k = 0 then -2.57 else if k = 1 then 0 else if k = 2 then 2.57 else if k = 3 then -4.794 else 4.794) ∧ (if k = 0 then -2.57 else if k = 1 then 0 else if k = 2 then 2.57 else if k = 3 then -4.794 else 4.794) ≤ 5 -/ split_ifs <;> norm_num
      have:x 2-nC k≤ -1000 ∨ 1000≤x 2-nC k:=by
        by_contra! w;/-> w : -1000 < x.ofLp 2 - nC k ∧ x.ofLp 2 - nC k < 1000  ⊢ False -/ exact far ⟨by linarith,by linarith⟩
      rw [dax];/-> ⊢ 1000 ^ 2 ≤ x.ofLp 0 ^ 2 + x.ofLp 1 ^ 2 + (x.ofLp 2 - nC k) ^ 2 -/ rcases this with w|w <;> nlinarith only [w,sq_nonneg (x 0),sq_nonneg (x 1)]
    have v:0.4999*(0.04*(x 0^2+x 1^2)-0.4)≤VV x:=by unfold VV;unfold ons at a;/-> a : ∑ a ∈ range nq, qq a * softCoulomb (1 / √(wid 1000 + qv a)) ‖x - ax (qc a)‖ - 1 / √(2 * π * wid 1000) ≤ onm 1000 x  ⊢ … ≤ onm 1000 x - ∑ k ∈ range 5, nZ k * cap ‖x - ax (nC k)‖ - rho -/ linarith [F.2.2.2.2.1]
    linear_combination u x^2*v
  --> C : ∫ (x : Space), glue (fun x x_1 x_2 => 0.4999 * gradSq u x_2 + VV x_2 * u x_2 ^ 2) x + 0.4999 * (chi x * gradSq u x - chi x * (0.4 - 4e-2 * (x.ofLp 0 ^ 2 + x.ofLp 1 ^ 2)) * u x ^ 2) ≤ ∫ (x : Space), 0.4999 * gradSq u x + VV x * u x ^ 2
  rw [integral_add I (by fun_prop)] at C
  --> C : (∫ (a : Space), glue … a) + ∫ (a : Space), 0.4999 * (chi a * gradSq u a - chi a * (0.4 - 4e-2 * (a.ofLp 0 ^ 2 + a.ofLp 1 ^ 2)) * u a ^ 2) ≤ …
  simp (disch:=fun_prop) only [integral_add,integral_sub,integral_const_mul] at C
  --> C : … + 0.4999 * ((∫ (a : Space), chi a * gradSq u a) - ∫ (a : Space), …) ≤ (0.4999 * ∫ (a : Space), gradSq u a) + ∫ (a : Space), VV a * u a ^ 2
  linarith
lemma pot_le (F:Lo.Facts) : ∀ᵐ x:Config 18,∑ i,(VV (x i)-∑ k∈range 5,nZ k*0.00000125*(1/‖x i-ax (nC k)‖^2))+(ENN-selfE+18*rho)≤coulomb nuclei x+nuclearRepulsion nuclei := by
  filter_upwards [ae_distinct,ae_all_iff.2 fun i:Fin 18=>ae_all_iff.2 fun k=>ae_particle (volume.ae_ne (ax (nC k))) i] with x h n
  --> x : Config 18;  h : ∀ (i j : Fin 18), i ≠ j → x i ≠ x j
  --> n : ∀ (i : Fin 18) (i_1 : ℕ), x i ≠ ax (nC i_1)
  choose k e using fun i=>onm_eq 1000 (x i)
  --> k : Fin 18 → ℕ;  e : ∀ (i : Fin 18), onm 1000 (x i) = ons (wid (k i)) (x i)
  have A:=(onsager_clouds x (w:=fun i=>wid (k i)) (fun _=>exp_pos _) (range nq) qq (fun a=>ax (qc a)) (v:=qv) fun a h=>(F.2.2.1 a (mem_range.1 h)).2).trans (sum_le_sum fun i _=>sum_le_sum fun j l=>softCoulomb_le _ (norm_sub_pos_iff.2 (h i j (mem_Iio.1 l).ne')))
  --> A : ∑ i, (∑ a ∈ range nq, qq a * softCoulomb (1 / √(wid (k i) + qv a)) ‖x i - ax (qc a)‖ - 1 / √(2 * π * wid (k i))) - (∑ a ∈ range nq, ∑ b ∈ range nq, qq a * softCoulomb (1 / √(qv a + qv b)) ‖ax (qc a) - ax (qc b)‖ * qq b) / 2 ≤ ∑ i, ∑ i_1 < i, 1 / ‖x i - x i_1‖
  have S:(∑ a∈range nq,∑ b∈range nq,qq a*softCoulomb (1/√(qv a+qv b)) ‖ax (qc a)-ax (qc b)‖*qq b)/2=selfE:=by simp only [softCoulomb_eq_boys,dax];/-> ⊢ (∑ x ∈ range nq, ∑ x_1 ∈ range nq, qq x * (2 * (1 / √(qv x + qv x_1)) / √π * boys 0 ((1 / √(qv x + qv x_1)) ^ 2 * ((ax (qc x)).ofLp 0 ^ 2 + (ax (qc x)).ofLp 1 ^ 2 + ((ax (qc x)).ofLp 2 - qc x_1) ^ 2))) * qq x_1) / 2 = selfE -/ simp [selfE,sf0,ax]
  rw [S] at A;simp only [←ons.eq_1,←e] at A
  --> A : ∑ x_1, onm 1000 (x x_1) - selfE ≤ ∑ i, ∑ i_1 < i, 1 / ‖x i - x i_1‖
  have B:∑ i,∑ k∈range 5,nZ k/‖x i-ax (nC k)‖≤∑ i,∑ k∈range 5,(nZ k*cap ‖x i-ax (nC k)‖+nZ k*0.00000125*(1/‖x i-ax (nC k)‖^2)):=by
    refine sum_le_sum fun i _=>sum_le_sum fun k _=>?_
    --> e : ∀ (i : Fin 18), onm 1000 (x i) = ons (wid (k✝ i)) (x i);  i : Fin 18;  x✝¹ : i ∈ univ;  k : ℕ
    --> x✝ : k ∈ range 5
    --> ⊢ nZ k / ‖x i - ax (nC k)‖ ≤ nZ k * cap ‖x i - ax (nC k)‖ + nZ k * 125e-8 * (1 / ‖x i - ax (nC k)‖ ^ 2)
    have p:=norm_sub_pos_iff.2 (n i k)
    --> p : 0 < ‖x i - ax (nC k)‖
    generalize ‖x i-ax (nC k)‖=d at *
    --> d : ℝ;  p : 0 < d  ⊢ nZ k / d ≤ nZ k * cap d + nZ k * 125e-8 * (1 / d ^ 2)
    have:1/d≤cap d+0.00000125*(1/d^2):=by
      rw [cap,max_def,←one_div_pow];/-> ⊢ 1 / d ≤ (1 / if d ≤ 5e-6 then 5e-6 else d) + 125e-8 * (1 / d) ^ 2 -/ split_ifs <;> linarith only [sq_nonneg (1/d),sq_nonneg (1/d-400000)]
    linear_combination mul_le_mul_of_nonneg_left this (nZ0 k)
  simp only [coulomb,nuc_sum,nuc_rep,VV,sum_sub_distrib,sum_add_distrib,sum_const,card_univ,Fintype.card_fin,nsmul_eq_mul,Nat.cast_ofNat] at B ⊢;linarith
attribute [local irreducible] VV ENN selfE
set_option maxHeartbeats 400000 in
lemma lower (F:Lo.Facts) (R:Regular ((molecule 18 9 nuclei).confine region)) : LB≤quantity := by
  refine R.le_groundEnergy_iff_states.2 fun ψ ⟨s,c,⟨P,W⟩,N⟩=>?_
  --> ψ : (Fin 18 → Space) → ℝ;  x✝ : ((molecule 18 9 nuclei).confine region).IsState ψ
  --> s : ContDiff ℝ (↑⊤) ψ;  c : HasCompactSupport ψ;  P : (molecule 18 9 nuclei).Allowed ψ
  --> W : (fun ψ => ∀ (x : Fin 18 → Space), ψ x ≠ 0 → ∀ (i : Fin 18), x i ∈ region) ψ
  --> N : ∫ (x : Fin 18 → Space), ψ x ^ 2 = 1  ⊢ LB ≤ ((molecule 18 9 nuclei).confine region).energy ψ
  have T:Test ψ:=⟨s,c⟩
  have Ra:=T.trial.rapid
  --> Ra : Rapid ψ
  have oW a k:Weight (orb a k):=by have:=orbR a k;/-> this : Rapid (orb a k) -/ fun_prop
  have A i:0≤0.4999*(∫ x,1*gradSqOf i ψ x)+(∫ x,VV (x i)*ψ x^2)+∑ a,∑ k∈range 7,(Slice.one i).rdm ψ (orb a k) (orb a k):=by
    refine Slice.Lifts.le .zero ((((lifts_gradSq T i (w:=fun _=>1) (by fun_prop)).const_mul 0.4999).add ((Slice.one i).lifts_mean Ra (v:=VV) (by fun_prop))).add (Slice.Lifts.sum univ fun a _=>Slice.Lifts.sum (range 7) fun k _=>(Slice.one i).lifts_overlaps Ra (oW a k) (oW a k))) fun x=>?_
    --> x : Config 18
    --> ⊢ 0 ≤ ((0.4999 * ∫ (y : Space), 1 * gradSq (fun y => ψ ((Slice.one i).put x y)) y) + ∫ (y : Space), VV y * (fun y => ψ ((Slice.one i).put x y)) y ^ 2) + ∑ a, ∑ a_1 ∈ range 7, (∫ (y : Space), orb a a_1 y * (fun y => ψ ((Slice.one i).put x y)) y) * ∫ (y : Space), orb a a_1 y * (fun y => ψ ((Slice.one i).put x y)) y
    have:=one_body F ((Slice.one i).test T x) fun y h=>by by_contra k;/-> y : Space;  h : y ∉ region;  k : ¬ψ ((Slice.one i).put x y) = 0  ⊢ False -/ exact h (by simpa using W _ k i)
    --> this : 0 ≤ ((0.4999 * ∫ (x_1 : Space), gradSq (fun y => ψ ((Slice.one i).put x y)) x_1) + ∫ (x_1 : Space), VV x_1 * ψ ((Slice.one i).put x x_1) ^ 2) + ∑ a, ∑ k ∈ range 7, (∫ (x_1 : Space), orb a k x_1 * ψ ((Slice.one i).put x x_1)) ^ 2
    simpa only [one_mul,←sq] using this
  have B:∑ i,∑ a,∑ k∈range 7,(Slice.one i).rdm ψ (orb a k) (orb a k)≤∑ a,2*trc (mo a):=by
    rw [sum_comm];refine sum_le_sum fun a _=>?_
    --> a : Fin 3;  x✝ : a ∈ univ
    --> ⊢ ∑ x, ∑ k ∈ range 7, (Slice.one x).rdm ψ (orb a k) (orb a k) ≤ 2 * trc (mo a)
    rw [sum_comm,←orb_norm F,mul_sum];refine sum_le_sum fun k _=>?_
    --> k : ℕ;  x✝ : k ∈ range 7
    --> ⊢ ∑ x, (Slice.one x).rdm ψ (orb a k) (orb a k) ≤ 2 * ∫ (x : Space), orb a k x ^ 2
    have h s:-(∫ x,orb a k x^2)≤∑ i with spin 9 i=s,-rdm₁ ψ i (orb a k) (orb a k):=by
      simpa [N,spinRdm₁] using spinRdm₁_le (up:=9) s P Ra (orbR a k)
    have:=add_spins (h 0) (h 1);rw [sum_neg_distrib] at this;simp;/-> this : (-∫ (x : Space), orb a k x ^ 2) + -∫ (x : Space), orb a k x ^ 2 ≤ -∑ x, rdm₁ ψ x (orb a k) (orb a k)  ⊢ ∑ x, rdm₁ ψ x (orb a k) (orb a k) ≤ 2 * ∫ (x : Space), orb a k x ^ 2 -/ linarith
  have H i:∑ k∈range 5,nZ k*0.00000125*(∫ x,1/‖x i-ax (nC k)‖^2*ψ x^2)≤0.0001*∫ x,gradSqOf i ψ x:=by
    refine (sum_le_sum fun k _=>mul_le_mul_of_nonneg_left (hardy_nucleus T i _) (mul_nonneg (nZ0 k) (by norm_num))).trans ?_
    --> ⊢ ∑ i_1 ∈ range 5, nZ i_1 * 125e-8 * (4 * ∫ (x : Config 18), gradSqOf i ψ x) ≤ …
    have:0≤∫ x,gradSqOf i ψ x:=by unfold gradSqOf;/-> ⊢ 0 ≤ ∫ (x : Config 18), ∑ k, pd (unitOf i k) ψ x ^ 2 -/ positivity
    rw [←sum_mul,←sum_mul,nZs];/-> ⊢ 18 * 125e-8 * (4 * ∫ (x : Config 18), gradSqOf i ψ x) ≤ 1e-4 * ∫ (x : Config 18), gradSqOf i ψ x -/ linarith
  have I1 i:Integrable fun x:Config 18=>VV (x i)*ψ x^2:=by fun_prop
  have I2 i (y:Space):Integrable fun x:Config 18=>1/‖x i-y‖^2*ψ x^2:=by fun_prop
  have I3 i k:=(I2 i (ax (nC k))).const_mul (nZ k*0.00000125)
  --> I3 : ∀ (i : Fin 18) (k : ℕ), Integrable (fun x => nZ k * 125e-8 * (1 / ‖x i - ax (nC k)‖ ^ 2 * ψ x ^ 2)) volume
  have I4 i:=integrable_finsetSum (range 5) fun k _=>I3 i k
  --> I4 : ∀ (i : Fin 18), Integrable (fun a => ∑ i_1 ∈ range 5, nZ i_1 * 125e-8 * (1 / ‖a i - ax (nC i_1)‖ ^ 2 * ψ a ^ 2)) volume
  have I5 i:=(I1 i).sub' (I4 i)
  --> I5 : ∀ (i : Fin 18), Integrable (fun a => VV (a i) * ψ a ^ 2 - ∑ i_1 ∈ range 5, nZ i_1 * 125e-8 * (1 / ‖a i - ax (nC i_1)‖ ^ 2 * ψ a ^ 2)) volume
  have I6:=integrable_finsetSum univ fun i _=>I5 i
  --> I6 : Integrable (fun a => ∑ i, (VV (a i) * ψ a ^ 2 - ∑ i_1 ∈ range 5, nZ i_1 * 125e-8 * (1 / ‖a i - ax (nC i_1)‖ ^ 2 * ψ a ^ 2))) volume
  have I7 (E:ℝ):Integrable fun x=>E*ψ x^2:=by fun_prop
  have C:∫ x,(∑ i,(VV (x i)-∑ k∈range 5,nZ k*0.00000125*(1/‖x i-ax (nC k)‖^2))+(ENN-selfE+18*rho))*ψ x^2≤∫ x,((molecule 18 9 nuclei).confine region).potential x*ψ x^2:=by
    have:=R.weight
    --> this : Weight ((molecule 18 9 nuclei).confine region).potential
    have v (i:Fin 18):Weight fun x:Config 18=>VV (x i):=by fun_prop
    refine integral_mono_ae ?_ (R.weight.mul_rapid (by fun_prop)).integrable ((pot_le F).mono fun x h=>mul_le_mul_of_nonneg_right h (sq_nonneg _))
    --> ⊢ Integrable (fun x => …) volume
    simp only [add_mul,sum_mul,sub_mul (VV _),mul_assoc (nZ _*_)]
    --> ⊢ Integrable (fun x => ∑ x_1, (VV (x x_1) * ψ x ^ 2 - ∑ x_2 ∈ range 5, nZ x_2 * 125e-8 * (1 / ‖x x_1 - ax (nC x_2)‖ ^ 2 * ψ x ^ 2)) + ((ENN - selfE) * ψ x ^ 2 + 18 * rho * ψ x ^ 2)) volume
    exact I6.add ((I7 _).add (I7 _))
  generalize e:ENN-selfE+18*rho=E at C
  --> E : ℝ;  e : ENN - selfE + 18 * rho = E;  C : ∫ (x : Fin 18 → Space), (… + E) * ψ x ^ 2 ≤ …
  simp only [add_mul,sum_mul,sub_mul,mul_assoc (nZ _*_)] at C
  --> C : ∫ (x : Fin 18 → Space), ∑ x_1, (VV (x x_1) * ψ x ^ 2 - ∑ x_2 ∈ range 5, nZ x_2 * 125e-8 * (1 / ‖x x_1 - ax (nC x_2)‖ ^ 2 * ψ x ^ 2)) + E * ψ x ^ 2 ≤ …
  simp only [integral_add I6 (I7 E),fun i=>integral_sub (I1 i) (I4 i),integral_finsetSum univ fun i _=>I5 i,fun i=>integral_finsetSum (range 5) fun k _=>I3 i k,integral_const_mul,N] at C
  --> C : ∑ x, ((∫ (a : Config 18), VV (a x) * ψ a ^ 2) - ∑ x_1 ∈ range 5, nZ x_1 * 125e-8 * ∫ (a : Config 18), 1 / ‖a x - ax (nC x_1)‖ ^ 2 * ψ a ^ 2) + E * 1 ≤ …
  have A':=sum_nonneg (s:=univ) fun i _=>A i
  --> A' : 0 ≤ ∑ i, (((0.4999 * ∫ (x : Config 18), 1 * gradSqOf i ψ x) + ∫ (x : Fin 18 → Space), VV (x i) * ψ x ^ 2) + ∑ a, ∑ k ∈ range 7, (Slice.one i).rdm ψ (orb a k) (orb a k))
  have H':=sum_le_sum (s:=univ) fun i _=>H i
  --> H' : ∑ i, ∑ k ∈ range 5, nZ k * 125e-8 * ∫ (x : Fin 18 → Space), 1 / ‖x i - ax (nC k)‖ ^ 2 * ψ x ^ 2 ≤ ∑ i, 1e-4 * ∫ (x : Config 18), gradSqOf i ψ x
  rw [energy_eq R.weight T.trial]
  --> ⊢ LB ≤ ∑ i, (∫ (x : Config 18), gradSqOf i ψ x) / (2 * ….mass i) + ∫ (x : Fin 18 → Space), ((molecule 18 9 nuclei).confine region).potential x * ψ x ^ 2
  simp only [show ∀i,((molecule 18 9 nuclei).confine region).mass i=1 from fun _=>rfl,mean,←sum_div]
  --> ⊢ LB ≤ (∑ i, ∫ (x : Config 18), gradSqOf i ψ x) / (2 * 1) + …
  conv_rhs at B => simp [Fin.sum_univ_three,mo]
  --> B : ∑ i, ∑ a, ∑ k ∈ range 7, (Slice.one i).rdm ψ (orb a k) (orb a k) ≤ 2 * trc 0 + 2 * trc 1 + 2 * trc 1
  simp only [sum_add_distrib,sum_sub_distrib,←mul_sum,one_mul] at A' H' C
  --> A' : 0 ≤ ((0.4999 * ∑ i, ∫ (x : Config 18), gradSqOf i ψ x) + ∑ x, ∫ (x_1 : Fin 18 → Space), VV (x_1 x) * ψ x_1 ^ 2) + ∑ x, ∑ a, ∑ k ∈ range 7, (Slice.one x).rdm ψ (orb a k) (orb a k)
  --> H' : … ≤ 1e-4 * ∑ i, ∫ (x : Config 18), gradSqOf i ψ x
  --> C : ((∑ x, ∫ (a : Config 18), VV (a x) * ψ a ^ 2) - ∑ x, …) + E * 1 ≤ …
  unfold LB;/-> ⊢ ENN - selfE + 18 * rho - 2 * trc 0 - 4 * trc 1 ≤ … -/ linarith
end
end

-- Module Main
def Main.Facts : Prop :=
  ((-(96.9174 : ℝ)) < (Numerics.«LB»)) ∧
  ((Numerics.«upb») < (-(84.35 : ℝ))) ∧
  (∀ «p» : ℕ, «p» < Numerics.«MB» → (((Numerics.«bx» «p» (1 : ℕ)) = ((Numerics.«bx» «p» (0 : ℕ)) + (2 : ℕ))) ∧ (((Numerics.«bx» «p» (2 : ℕ)) = (Numerics.«bx» «p» (0 : ℕ))) ∧ (((Numerics.«bx» «p» (3 : ℕ)) = ((Numerics.«bx» «p» (0 : ℕ)) + (4 : ℕ))) ∧ (((Numerics.«bx» «p» (4 : ℕ)) = ((Numerics.«bx» «p» (0 : ℕ)) + (2 : ℕ))) ∧ (((Numerics.«bx» «p» (5 : ℕ)) = (Numerics.«bx» «p» (0 : ℕ))) ∧ (((Numerics.«bw» «p» (1 : ℕ)) = (Numerics.«bw» «p» (0 : ℕ))) ∧ (((Numerics.«bw» «p» (2 : ℕ)) = ((Numerics.«bw» «p» (0 : ℕ)) + (2 : ℕ))) ∧ (((Numerics.«bw» «p» (3 : ℕ)) = (Numerics.«bw» «p» (0 : ℕ))) ∧ (((Numerics.«bw» «p» (4 : ℕ)) = ((Numerics.«bw» «p» (0 : ℕ)) + (2 : ℕ))) ∧ ((Numerics.«bw» «p» (5 : ℕ)) = ((Numerics.«bw» «p» (0 : ℕ)) + (4 : ℕ))))))))))))) ∧
  True
theorem Facts.Lo (h : _root_.Facts) : Lo.Facts := …  -- left out, as it's much like another proof
theorem Facts.Up (h : _root_.Facts) : Up.Facts := …  -- left out, as it's much like another proof
theorem Facts.Main (h : _root_.Facts) : Main.Facts := …  -- left out, as it's much like another proof
section
theorem main : Facts → Claim (-96.9174) ∧ ¬Claim (-84.35) := fun h => by
  --> ⊢ Claim (-96.9174) ∧ ¬Claim (-84.35)
  obtain ⟨R,U⟩:=upper h.Up h.Main.2.2.1
  --> R : QM.Regular ((molecule 18 9 nuclei).confine region);  U : quantity < Numerics.upb
  exact ⟨h.Main.1.le.trans (lower h.Lo R),(U.trans h.Main.2.1).not_ge⟩
end
```
